# BeHO far from a surface: bounds proved in Lean

## Problem

I want rigorous lower and upper bounds on the energy of interaction between a distant surface and the radical BeHO (SMILES [BeH][O]), in hartree. A perfect conductor fills the half-space z ≤ 0, where the wave function vanishes, and the lowest nucleus is at z = 15 bohr. Each charge q has an instantaneous mirror image of charge −q, and the energy includes half of the Coulomb energy between all the charges and all the images. The interaction is the lowest energy with the surface minus that without it. Otherwise the Hamiltonian is the nonrelativistic Coulomb one, with fixed point nuclei, and the energy includes their repulsion. The Lean file below gives their positions in bohr.

## Result

The exact value is between -10.71227 and 9.471311.

## The claim in Lean 4

```lean
import Mathlib

open MeasureTheory

abbrev Space := EuclideanSpace ℝ (Fin 3)

/-- `N` quantum particles: their masses, their potential energy, and a condition on their wave function. -/
structure Particles (N : ℕ) where
  mass : Fin N → ℝ
  potential : (Fin N → Space) → ℝ
  Allowed : ((Fin N → Space) → ℝ) → Prop

def Particles.IsState {N : ℕ} (S : Particles N) (ψ : (Fin N → Space) → ℝ) : Prop :=
  ContDiff ℝ (⊤ : ℕ∞) ψ ∧ HasCompactSupport ψ ∧ S.Allowed ψ ∧ ∫ x, ψ x ^ 2 = 1

noncomputable def kinetic {N : ℕ} (mass : Fin N → ℝ) (ψ : (Fin N → Space) → ℝ)
    (x : Fin N → Space) : ℝ :=
  ∑ i, ∑ k, fderiv ℝ ψ x (Pi.single i (EuclideanSpace.single k 1)) ^ 2 / (2 * mass i)

noncomputable def Particles.energy {N : ℕ} (S : Particles N) (ψ : (Fin N → Space) → ℝ) : ℝ :=
  ∫ x, (kinetic S.mass ψ x + S.potential x * ψ x ^ 2)

noncomputable def Particles.groundEnergy {N : ℕ} (S : Particles N) : ℝ :=
  sInf (S.energy '' {ψ | S.IsState ψ})

/-- The Pauli principle for electrons, of which the first `up` have spin up and the rest spin down. -/
def Pauli {N : ℕ} (up : ℕ) (ψ : (Fin N → Space) → ℝ) : Prop :=
  ∀ i j : Fin N, i ≠ j → (i.val < up ↔ j.val < up) → ∀ x, ψ (x ∘ Equiv.swap i j) = -ψ x

/-- The Coulomb energy of electrons at `x`, among nuclei given as (charge, position). -/
noncomputable def coulomb {N : ℕ} (nuclei : List (ℝ × Space)) (x : Fin N → Space) : ℝ :=
  ∑ i, ((∑ j ∈ Finset.Iio i, 1 / ‖x i - x j‖) - (nuclei.map fun n => n.1 / ‖x i - n.2‖).sum)

/-- The Coulomb repulsion of the nuclei, with each pair counted once. -/
noncomputable def nuclearRepulsion : List (ℝ × Space) → ℝ
  | [] => 0
  | n :: rest => (rest.map fun m => n.1 * m.1 / ‖n.2 - m.2‖).sum + nuclearRepulsion rest

/-- `N` electrons, `up` of them with spin up, among fixed nuclei. -/
noncomputable def molecule (N up : ℕ) (nuclei : List (ℝ × Space)) : Particles N where
  mass _ := 1
  potential x := coulomb nuclei x + nuclearRepulsion nuclei
  Allowed := Pauli up

/-- The same particles, with a further condition on their wave function. -/
def Particles.restrict {N : ℕ} (S : Particles N) (P : ((Fin N → Space) → ℝ) → Prop) : Particles N :=
  { S with Allowed := fun ψ => S.Allowed ψ ∧ P ψ }

/-- The same particles, with `V` added to their potential energy. -/
def Particles.perturb {N : ℕ} (S : Particles N) (V : (Fin N → Space) → ℝ) : Particles N :=
  { S with potential := fun x => S.potential x + V x }

/-- The energy levels, by the min-max principle. They are counted from 0, with multiplicity. -/
noncomputable def Particles.level {N : ℕ} (S : Particles N) (k : ℕ) : ℝ :=
  sInf {E | ∃ ψ : Fin (k + 1) → (Fin N → Space) → ℝ, ∀ c : Fin (k + 1) → ℝ, ∑ a, c a ^ 2 = 1 →
    S.IsState (∑ a, c a • ψ a) ∧ S.energy (∑ a, c a • ψ a) ≤ E}

noncomputable def mean {N : ℕ} (f ψ : (Fin N → Space) → ℝ) : ℝ :=
  ∫ x, f x * ψ x ^ 2

/-- The value of `A` in the ground state, or its least value if there are several: the lower limit of
`A ψ` as the energy of `ψ` tends to the lowest. -/
noncomputable def Particles.groundValue {N : ℕ} (S : Particles N) (A : ((Fin N → Space) → ℝ) → ℝ) : ℝ :=
  sSup {a | ∃ ε > 0, ∀ ψ, S.IsState ψ → S.energy ψ ≤ S.groundEnergy + ε → a ≤ A ψ}

/-- The same particles, kept inside `region` by a hard wall. -/
def Particles.confine {N : ℕ} (S : Particles N) (region : Set Space) : Particles N :=
  S.restrict fun ψ => ∀ x, ψ x ≠ 0 → ∀ i, x i ∈ region

/-- The energy of the nuclei, and of electrons at `x`, with their images in a conductor that fills z ≤ 0. -/
noncomputable def imageEnergy {N : ℕ} (nuclei : List (ℝ × Space)) (x : Fin N → Space) : ℝ :=
  let charges : List (ℝ × Space) := nuclei ++ List.ofFn fun i => (-1, x i)
  (charges.map fun a =>
    (charges.map fun b => a.1 * -b.1 / ‖a.2 - !₂[b.2 0, b.2 1, -b.2 2]‖).sum).sum / 2

/-- `molecule` above a surface that its electrons can't enter. The images are `κ` times a conductor's. -/
noncomputable def aboveSurface (κ : ℝ) (N up : ℕ) (nuclei : List (ℝ × Space)) : Particles N :=
  ((molecule N up nuclei).perturb fun x => κ * imageEnergy nuclei x).confine {r | 0 < r 2}

noncomputable def nuclei : List (ℝ × Space) :=
  [(4, !₂[1.533, 0, 15]), (8, !₂[-1.27, 0, 15]), (1, !₂[4.026, 0, 15])]

noncomputable def quantity : ℝ :=
  (aboveSurface 1 13 7 nuclei).groundEnergy - (molecule 13 7 nuclei).groundEnergy

def Claim (bound : ℝ) : Prop :=
  bound ≤ quantity
```

No numerical facts are assumed, so `Facts` below is just `True`.

## Proof

Comments that start with `-->` or `/->` are Lean's own output: what is new in the first goal and its hypotheses before the next tactic, apart from very long entries. In them, … is a subterm that hasn't changed since that goal or hypothesis was last shown.

```lean
noncomputable section
open Finset
abbrev I := Fin 13
abbrev X := I → Space
abbrev Sg := I → Bool
instance (priority:=high) fsg : Fintype Sg := Fintype.ofFinite _
def ee (i:I) (k:Fin 3) : X := Pi.single i (EuclideanSpace.single k 1)
def D (f:X→ℝ) (v x:X) := fderiv ℝ f x v
structure Good (f:X→ℝ) : Prop where
  s : ContDiff ℝ (⊤:ℕ∞) f
  k : HasCompactSupport f
def Wall (f:X→ℝ) := ∀ x, f x ≠ 0 → ∀ i, 0 < x i 2
lemma Good.d {f} (h:Good f) : Differentiable ℝ f := h.s.differentiable (by simp)
lemma Good.c {f} (h:Good f) : Continuous f := h.s.continuous
lemma Good.der {f} (h:Good f) (v) : Good (D f v) :=
  ⟨(h.s.fderiv_right (by simp)).clm_apply contDiff_const,h.k.fderiv_apply ℝ v⟩
lemma Good.sq {f} (h:Good f) : Good (fun x=>f x^2) :=
  ⟨h.s.pow 2,h.k.comp_left (g:=fun x:ℝ=>x^2) (by simp)⟩
lemma Good.i {f} (h:Good f) : Integrable f := h.c.integrable_of_hasCompactSupport h.k
lemma Good.line {f} (h:Good f) (x v:X) : HasDerivAt (fun t:ℝ=>f (x+t•v)) (D f v x) 0 :=
  (h.d x).hasFDerivAt.hasLineDerivAt v
lemma Good.on {f g} (h:Good f) (H:∀x∈tsupport f,ContinuousAt g x) : Integrable (fun x=>g x*f x) := by
  apply (integrableOn_iff_integrable_of_support_subset ((Function.support_mul_subset_right g f).trans (subset_tsupport f))).1
  --> ⊢ IntegrableOn (fun x => g x * f x) (tsupport f) volume
  exact ContinuousOn.integrableOn_compact h.k fun x hx=>((H x hx).mul h.c.continuousAt).continuousWithinAt
lemma wallI {f} (h:Good f) (w:Wall f) (i:I) (d:X→ℝ) (m:Measurable d)
    (H:∀x:X,(∀j,0<x j 2)→x i 2≤d x) : Integrable (fun x=>1/d x*f x^2) := by
  obtain ⟨C,hC⟩ := h.s.lipschitzWith_of_hasCompactSupport h.k (by simp)
  --> C : NNReal;  hC : LipschitzWith C f
  have := h.c
  --> this : Continuous f
  refine (h.i.norm.const_mul (C*‖ee i 2‖)).mono' (Measurable.aestronglyMeasurable (by fun_prop)) (.of_forall fun x=>?_)
  --> x : X  ⊢ ‖1 / d x * f x ^ 2‖ ≤ ↑C * ‖ee i 2‖ * ‖f x‖
  by_cases e:f x=0
  --> e : f x = 0
  · simp [e]
  --> e : ¬f x = 0
  have z:=w x e i
  --> z : 0 < (x i).ofLp 2
  have l:=H x (w x e)
  --> l : (x i).ofLp 2 ≤ d x
  have p:=z.trans_le l
  --> p : 0 < d x
  have o:f (x-x i 2•ee i 2)=0 := by
    by_contra n; /-> n : ¬f (x - (x i).ofLp 2 • ee i 2) = 0  ⊢ False -/ simpa [ee] using w _ n i
  have b:=hC.dist_le_mul x (x-x i 2•ee i 2)
  --> b : dist (f x) (f (x - (x i).ofLp 2 • ee i 2)) ≤ ↑C * dist x (x - (x i).ofLp 2 • ee i 2)
  simp only [o,dist_eq_norm,sub_zero,sub_sub_cancel,norm_smul,Real.norm_of_nonneg z.le] at b
  --> b : ‖f x‖ ≤ ↑C * ((x i).ofLp 2 * ‖ee i 2‖)
  have c:‖f x‖/d x≤C*‖ee i 2‖ := by
    rw [div_le_iff₀ p]; grw [b,l]; apply le_of_eq; /-> ⊢ ↑C * (d x * ‖ee i 2‖) = ↑C * ‖ee i 2‖ * d x -/ ring
  grw [←c]
  --> ⊢ ‖1 / d x * f x ^ 2‖ ≤ ‖f x‖ / d x * ‖f x‖
  rw [norm_mul,norm_pow,Real.norm_of_nonneg (one_div_pos.2 p).le]; apply le_of_eq; /-> ⊢ 1 / d x * ‖f x‖ ^ 2 = ‖f x‖ / d x * ‖f x‖ -/ ring
lemma wallZ {f} (h:Good f) (w:Wall f) (i:I) : Integrable (fun x:X=>1/x i 2*f x^2) :=
  wallI h w i _ (by fun_prop) fun _ _=>le_rfl
lemma lin (a b:ℝ) : HasDerivAt (fun t:ℝ=>a+t*b) b 0 := (hasDerivAt_mul_const b).const_add a
lemma hardy0 {f} (h:Good f) (w:Wall f) (i:I) (e:ℝ) (he:0<e) :
    0.504*(∫x:X,1/(x i 2+e)*f x^2) ≤ (∫x,D f (ee i 2) x^2)+0.063504*∫x,f x^2 := by
  let F:=fun x=>f x^2
  have p:∀x∈tsupport F,x i 2+e≠0 := by
    have:tsupport F⊆{x:X|0≤x i 2} := closure_minimal (fun x hx=>(w x (by simpa [F] using hx) i).le) (isClosed_le (by fun_prop) (by fun_prop))
    exact fun x hx=>(add_pos_of_nonneg_of_pos (this hx) he).ne'
  let g:=fun x:X=>0.252-(x i 2+e)⁻¹
  have gd:∀x∈tsupport F,DifferentiableAt ℝ g x := fun x hx=>by
    --> x : X;  hx : x ∈ tsupport F  ⊢ DifferentiableAt ℝ g x
    have:=p x hx
    --> this : (x i).ofLp 2 + e ≠ 0
    fun_prop (disch:=assumption)
  have a x:fderiv ℝ g x (ee i 2)*F x=(1/(x i 2+e))^2*F x := by
    by_cases hx:x∈tsupport F
    --> hx : x ∈ tsupport F
    · have u:=((lin (x i 2) 1).add_const e |>.inv (by simpa using p x hx)).const_sub 0.252
      --> u : HasDerivAt (fun x_1 => 0.252 - (fun x_2 => (x i).ofLp 2 + x_2 * 1 + e)⁻¹ x_1) (-(-1 / ((x i).ofLp 2 + 0 * 1 + e) ^ 2)) 0
      have v:HasDerivAt _ _ _:=(gd x hx).hasFDerivAt.hasLineDerivAt (ee i 2)
      --> v : HasDerivAt (fun t => g (x + t • ee i 2)) ((fderiv ℝ g x) (ee i 2)) 0
      congr 1
      --> ⊢ (fderiv ℝ g x) (ee i 2) = (1 / ((x i).ofLp 2 + e)) ^ 2
      apply v.unique
      --> ⊢ HasDerivAt (fun t => g (x + t • ee i 2)) ((1 / ((x i).ofLp 2 + e)) ^ 2) 0
      simpa [g,ee,neg_div] using u
    --> hx : x ∉ tsupport F
    · simp [image_eq_zero_of_notMem_tsupport hx]
  have b x:D F (ee i 2) x=2*f x*D f (ee i 2) x := by
    simpa using (h.sq.line x (ee i 2)).unique ((h.line x _).pow 2)
  have c:∀x∈tsupport F,ContinuousAt (fun x:X=>1/(x i 2+e)) x := fun x hx=>continuousAt_const.div (Continuous.continuousAt (by fun_prop)) (p x hx)
  have i0:=h.sq.on c
  --> i0 : Integrable (fun x => 1 / ((x i).ofLp 2 + e) * f x ^ 2) volume
  have i1:Integrable (fun x:X=>(1/(x i 2+e))^2*F x):=h.sq.on fun x hx=>(c x hx).pow 2
  have i2:Integrable (fun x=>g x*D F (ee i 2) x):=(h.sq.der _).on fun x hx=>(gd x (tsupport_fderiv_apply_subset ℝ _ hx)).continuousAt
  have q:=integral_mul_fderiv_eq_neg_fderiv_mul_of_integrable (μ:=volume) (f:=g) (g:=F) (v:=ee i 2) (by simpa only [a] using i1) i2 (h.sq.on fun x hx=>(gd x hx).continuousAt) gd (fun x _=>h.sq.d x)
  --> q : ∫ (x : X), g x * (fderiv ℝ F x) (ee i 2) = -∫ (x : X), (fderiv ℝ g x) (ee i 2) * F x
  simp only [a] at q
  --> q : ∫ (x : X), g x * (fderiv ℝ F x) (ee i 2) = -∫ (x : X), (1 / ((x i).ofLp 2 + e)) ^ 2 * F x
  have i3:=(h.der (ee i 2)).sq.i
  --> i3 : Integrable (fun x => D f (ee i 2) x ^ 2) volume
  have i4:=h.sq.i.const_mul 0.063504
  --> i4 : Integrable (fun x => 63504e-6 * f x ^ 2) volume
  have r:=integral_mono (i0.const_mul 0.504) ((i3.add i4).add (i1.add i2)) (fun x=>by
    --> x : X
    --> ⊢ 0.504 * (1 / ((x i).ofLp 2 + e) * f x ^ 2) ≤ (((fun x => D f (ee i 2) x ^ 2) + fun x => 63504e-6 * f x ^ 2) + ((fun x => (1 / ((x i).ofLp 2 + e)) ^ 2 * F x) + fun x => g x * D F (ee i 2) x)) x
    simp only [Pi.add_apply,b]; simp only [g,F,one_div]
    --> ⊢ 0.504 * (((x i).ofLp 2 + e)⁻¹ * f x ^ 2) ≤ D f (ee i 2) x ^ 2 + 63504e-6 * f x ^ 2 + (((x i).ofLp 2 + e)⁻¹ ^ 2 * f x ^ 2 + (0.252 - ((x i).ofLp 2 + e)⁻¹) * (2 * f x * D f (ee i 2) x))
    nlinarith [sq_nonneg (D f (ee i 2) x+(0.252-(x i 2+e)⁻¹)*f x)])
  --> r : ∫ (x : X), 0.504 * (1 / ((x i).ofLp 2 + e) * f x ^ 2) ≤ ∫ (x : X), (((fun x => D f (ee i 2) x ^ 2) + fun x => 63504e-6 * f x ^ 2) + ((fun x => (1 / ((x i).ofLp 2 + e)) ^ 2 * F x) + fun x => g x * D F (ee i 2) x)) x
  rw [integral_add' (i3.add i4) (i1.add i2),integral_add' i3 i4,integral_add' i1 i2,integral_const_mul,integral_const_mul] at r
  --> r : 0.504 * ∫ (a : X), 1 / ((a i).ofLp 2 + e) * f a ^ 2 ≤ ((∫ (a : X), D f (ee i 2) a ^ 2) + 63504e-6 * ∫ (a : X), f a ^ 2) + ((∫ (a : X), (1 / ((a i).ofLp 2 + e)) ^ 2 * F a) + ∫ (a : X), g a * D F (ee i 2) a)
  unfold D at *
  --> b : ∀ (x : X), (fderiv ℝ F x) (ee i 2) = 2 * f x * (fderiv ℝ f x) (ee i 2)
  --> i2 : Integrable (fun x => g x * (fderiv ℝ F x) (ee i 2)) volume
  --> i3 : Integrable (fun x => (fderiv ℝ f x) (ee i 2) ^ 2) volume
  --> r : … ≤ ((∫ (a : X), (fderiv ℝ f a) (ee i 2) ^ 2) + 63504e-6 * ∫ (a : X), f a ^ 2) + (… + ∫ (a : X), g a * (fderiv ℝ F a) (ee i 2))
  --> ⊢ … ≤ (∫ (x : X), (fderiv ℝ f x) (ee i 2) ^ 2) + 63504e-6 * ∫ (x : X), f x ^ 2
  linarith
lemma hardy {f} (h:Good f) (w:Wall f) (i:I) :
    0.504*(∫x:X,1/x i 2*f x^2) ≤ (∫x,D f (ee i 2) x^2)+0.063504*∫x,f x^2 := by
  have:=h.c
  --> this : Continuous f
  refine le_of_tendsto (x:=nhdsWithin (0:ℝ) (Set.Ioi 0)) (Filter.Tendsto.const_mul _ ?_) (eventually_nhdsWithin_of_forall (hardy0 h w i))
  --> ⊢ Filter.Tendsto (fun x => ∫ (x_1 : X), 1 / ((x_1 i).ofLp 2 + x) * f x_1 ^ 2) (nhdsWithin 0 (Set.Ioi 0)) (nhds (∫ (x : X), 1 / (x i).ofLp 2 * f x ^ 2))
  refine tendsto_integral_filter_of_dominated_convergence _ (.of_forall fun e=>Measurable.aestronglyMeasurable (by fun_prop)) (eventually_nhdsWithin_of_forall fun e (he:0<e)=>.of_forall fun x=>?_) (wallZ h w i) (.of_forall fun x=>?_)
  --> e : ℝ;  he : 0 < e;  x : X  ⊢ ‖1 / ((x i).ofLp 2 + e) * f x ^ 2‖ ≤ 1 / (x i).ofLp 2 * f x ^ 2
  all_goals by_cases n:f x=0
  --> n : f x = 0
  · simp [n]
  --> n : ¬f x = 0
  · have:=w x n i
    --> this : 0 < (x i).ofLp 2
    rw [Real.norm_of_nonneg (by positivity)]; gcongr; /-> ⊢ (x i).ofLp 2 ≤ (x i).ofLp 2 + e -/ linarith
  --> n : f x = 0
  --> ⊢ Filter.Tendsto (fun n => 1 / ((x i).ofLp 2 + n) * f x ^ 2) (nhdsWithin 0 (Set.Ioi 0)) (nhds (1 / (x i).ofLp 2 * f x ^ 2))
  · simp [n]
  --> n : ¬f x = 0
  --> ⊢ Filter.Tendsto (fun n => 1 / ((x i).ofLp 2 + n) * f x ^ 2) (nhdsWithin 0 (Set.Ioi 0)) (nhds (1 / (x i).ofLp 2 * f x ^ 2))
  · refine (tendsto_const_nhds.div ?_ (w x n i).ne').mul_const _
    --> ⊢ Filter.Tendsto (HAdd.hAdd ((x i).ofLp 2)) (nhdsWithin 0 (Set.Ioi 0)) (nhds ((x i).ofLp 2))
    exact ((continuous_const.add continuous_id).tendsto' 0 _ (by simp)).mono_left nhdsWithin_le_nhds
lemma ballI (r:ℝ) : IntegrableOn (fun x:Space=>1/‖x‖) (Metric.ball 0 r) := by
  refine integrableOn_ball_of_norm_le_rpow (C:=1) (α:=1) (by simp) ?_ ?_ ?_
  · norm_num
  · exact .of_forall fun x=>by simp [Real.rpow_neg_one]
  · exact Measurable.aestronglyMeasurable (by fun_prop)
lemma coul0 {f:X→ℝ} (c:Continuous f) (k:HasCompactSupport f) (i:I) : Integrable (fun x:X=>1/‖x i‖*f x) := …  -- left out, as it's proved elsewhere
lemma coul1 {f} (h:Good f) (i:I) (a:Space) : Integrable (fun x:X=>1/‖x i-a‖*f x) := by
  let e:=Homeomorph.addRight (fun _:I=>a)
  simpa [e] using (coul0 (h.c.comp e.continuous) (h.k.comp_homeomorph e) i).comp_sub_right (fun _=>a)
def shear (i j:I) (n:i≠j) : X≃ₗ[ℝ]X where
  toFun x k:=if k=i then x k+x j else x k
  invFun x k:=if k=i then x k-x j else x k
  map_add' x y:=by funext k; by_cases h:k=i <;> simp [h]; /-> k : I;  h : k = i  ⊢ x i + y i + (x j + y j) = x i + x j + (y i + y j) -/ abel
  map_smul' x y:=by funext k; /-> k : I  ⊢ (if k = i then (x • y) k + (x • y) j else (x • y) k) = ((RingHom.id ℝ) x • fun k => if k = i then y k + y j else y k) k -/ by_cases h:k=i <;> simp [h]
  left_inv x:=by funext k; /-> k : I  ⊢ (fun x k => if k = i then x k - x j else x k) ((fun x k => if k = i then x k + x j else x k) x) k = x k -/ by_cases h:k=i <;> simp [h,n.symm]
  right_inv x:=by funext k; /-> k : I  ⊢ (fun x k => if k = i then x k + x j else x k) ((fun x k => if k = i then x k - x j else x k) x) k = x k -/ by_cases h:k=i <;> simp [h,n.symm]
lemma coul2 {f} (h:Good f) (i j:I) : Integrable (fun x:X=>1/‖x i-x j‖*f x) := by
  by_cases n:i=j
  --> n : i = j
  · simp [n]
  --> n : ¬i = j
  let e:=(shear i j n).toContinuousLinearEquiv
  have a:=coul0 (h.c.comp e.continuous) (h.k.comp_homeomorph e.toHomeomorph) i
  --> a : Integrable (fun x => 1 / ‖x i‖ * (f ∘ ⇑e) x) volume
  have m:Measure.map e.symm volume=_:=Measure.map_linearMap_addHaar_eq_smul_addHaar volume (shear i j n).symm.isUnit_det'.ne_zero
  --> m : Measure.map (⇑e.symm) volume = ENNReal.ofReal |(LinearMap.det ↑↑e.symm)⁻¹| • volume
  have b:Integrable (fun x:X=>1/‖x i‖*f (e x)) (Measure.map e.symm volume) := by
    rw [m]; /-> ⊢ Integrable (fun x => 1 / ‖x i‖ * f (e x)) (ENNReal.ofReal |(LinearMap.det ↑↑e.symm)⁻¹| • volume) -/ exact a.smul_measure ENNReal.ofReal_ne_top
  have q (x:X):e.symm x i=x i-x j:=if_pos rfl
  simpa [Function.comp_def,q] using b.comp_measurable e.symm.continuous.measurable
lemma distinct : ∀ᵐ x:X,∀i j,i≠j→x i≠x j := by
  simp only [ae_all_iff]; intro i j n
  let l:X→ₗ[ℝ]Space:=LinearMap.proj (R:=ℝ) (φ:=fun _:I=>Space) i-LinearMap.proj j
  have:=Measure.addHaar_submodule volume l.ker (fun h=>by
    have:ee i 2∈l.ker:=by simp [h]
    simp [l,ee,n.symm] at this)
  filter_upwards [measure_eq_zero_iff_ae_notMem.1 this] with x h
  simpa [l,sub_eq_zero] using h
def ta (b:Bool):ℝ:=if b then 1 else 1/1000000
lemma tap (b):0<ta b:=by cases b <;> norm_num [ta]
def sh (M:ℝ) (b:Bool):Space:=if b then 0 else !₂[0,0,2*M+2]
def A (M:ℝ) (b:Bool) (x:Space):Space:=(ta b)⁻¹•(x+sh M b)
def AA (M:ℝ) (S:Sg) (x:X):X:=fun i=>A M (S i) (x i)
def B (M:ℝ) (S:Sg):X≃ₜX where
  toFun x i:=ta (S i)•x i-sh M (S i)
  invFun:=AA M S
  left_inv x:=by funext i; /-> i : I  ⊢ AA M S ((fun x i => ta (S i) • x i - sh M (S i)) x) i = x i -/ simp [AA,A,(tap _).ne']
  right_inv x:=by funext i; /-> i : I  ⊢ (fun x i => ta (S i) • x i - sh M (S i)) (AA M S x) i = x i -/ simp [AA,A,(tap _).ne']
  continuous_toFun:=by fun_prop
  continuous_invFun:=by unfold AA A; /-> ⊢ Continuous fun x i => (ta (S i))⁻¹ • (x i + sh M (S i)) -/ fun_prop
lemma Be (M S):⇑(B M S)=fun x i=>ta (S i)•x i-sh M (S i):=rfl
lemma AB (M S x):AA M S (B M S x)=x:=(B M S).left_inv x
def J (S:Sg):=∏i,ta (S i)^3
lemma Jp (S):0<J S:=prod_pos fun _ _=>pow_pos (tap _) _
lemma cov (M S) {F:X→ℝ} : (∫x,J S*F (B M S x))=(∫x,F x) ∧ (Integrable (fun x=>J S*F (B M S x))→Integrable F) := by
  let l:X→ₗ[ℝ]X:=LinearMap.pi fun i=>(ta (S i)•LinearMap.id).comp (LinearMap.proj i)
  have d:l.det=J S:=by unfold l; rw [LinearMap.det_pi]; /-> ⊢ ∏ i, LinearMap.det (ta (S i) • LinearMap.id) = J S -/ simp [J]
  have p:=Jp S
  --> p : 0 < J S
  have m:Measure.map (B M S) volume=ENNReal.ofReal (J S)⁻¹•volume := by
    change Measure.map ((fun x:X=>x-fun i=>sh M (S i))∘l) _=_
    --> ⊢ Measure.map ((fun x => x - fun i => sh M (S i)) ∘ ⇑l) volume = ENNReal.ofReal (J S)⁻¹ • volume
    rw [←Measure.map_map (by fun_prop) l.continuous_of_finiteDimensional.measurable,Measure.map_linearMap_addHaar_eq_smul_addHaar _ (d ▸ p.ne'),Measure.map_smul,map_sub_right_eq_self,d,abs_of_pos (inv_pos.2 p)]
  constructor
  --> ⊢ ∫ (x : X), J S * F ((B M S) x) = ∫ (x : X), F x
  · rw [integral_const_mul,←(B M S).measurableEmbedding.integral_map,m]; /-> ⊢ J S * ∫ (y : X), F y ∂ENNReal.ofReal (J S)⁻¹ • volume = ∫ (x : X), F x -/ simp [p.le,p.ne']
  --> ⊢ Integrable (fun x => J S * F ((B M S) x)) volume → Integrable F volume
  · intro h
    --> h : Integrable (fun x => J S * F ((B M S) x)) volume
    have:=(B M S).measurableEmbedding.integrable_map_iff (g:=F) |>.2 ((integrable_const_mul_iff p.ne'.isUnit _).1 h)
    --> this : Integrable F (Measure.map (⇑(B M S)) volume)
    rwa [m,integrable_smul_measure (by simpa using p) (by simp)] at this
def ch (b:Bool) (t:ℝ):=if b then Real.sin t else Real.cos t
@[fun_prop] lemma chs (b):ContDiff ℝ (⊤:ℕ∞) (ch b):=by
  cases b; /-> ⊢ ContDiff ℝ (↑⊤) (ch false) -/ exacts [Real.contDiff_cos,Real.contDiff_sin]
def Ex (t:I→ℝ) (F:Sg→ℝ):=∑S:Sg,(∏i,ch (S i) (t i))^2*F S
lemma sp (F:I→Bool→ℝ):∑S:Sg,∏i,F i (S i)=∏i,(F i true+F i false):=by
  rw [Subsingleton.elim fsg Pi.instFintype,←Fintype.prod_sum]; /-> ⊢ ∏ i, ∑ j, F i j = ∏ i, (F i true + F i false) -/ simp
lemma Exp (t) (s:Finset I) (F:I→Bool→ℝ):Ex t (fun S=>∏i∈s,F i (S i))=∏i∈s,(Real.sin (t i)^2*F i true+Real.cos (t i)^2*F i false):=by
  have:=sp fun i b=>ch b (t i)^2*(if i∈s then F i b else 1)
  --> this : (∑ S, ∏ i, ch (S i) (t i) ^ 2 * if i ∈ s then F i (S i) else 1) = ∏ i, ((ch true (t i) ^ 2 * if i ∈ s then F i true else 1) + ch false (t i) ^ 2 * if i ∈ s then F i false else 1)
  simp only [prod_mul_distrib,prod_pow,Fintype.prod_ite_mem] at this
  --> this : ∑ x, (∏ x_1, ch (x x_1) (t x_1)) ^ 2 * ∏ i ∈ s, F i (x i) = …
  rw [Ex,this,←Fintype.prod_ite_mem s]
  --> ⊢ ∏ i, ((ch true (t i) ^ 2 * if i ∈ s then F i true else 1) + ch false (t i) ^ 2 * if i ∈ s then F i false else 1) = ∏ i, if i ∈ s then Real.sin (t i) ^ 2 * F i true + Real.cos (t i) ^ 2 * F i false else 1
  refine prod_congr rfl fun i _=>?_
  --> i : I;  x✝ : i ∈ univ
  --> ⊢ ((ch true (t i) ^ 2 * if i ∈ s then F i true else 1) + ch false (t i) ^ 2 * if i ∈ s then F i false else 1) = if i ∈ s then Real.sin (t i) ^ 2 * F i true + Real.cos (t i) ^ 2 * F i false else 1
  split_ifs <;> simp [ch]
lemma Ex1 (t i) (F:Bool→ℝ):Ex t (fun S=>F (S i))=Real.sin (t i)^2*F true+Real.cos (t i)^2*F false:=by
  simpa using Exp t {i} fun _=>F
lemma Exc (t c):Ex t (fun _=>c)=c:=by simpa [←add_mul] using Ex1 t 0 fun _=>c
lemma Exa (t) (F G:Sg→ℝ):Ex t (fun S=>F S+G S)=Ex t F+Ex t G:=by simp only [Ex,mul_add,sum_add_distrib]
lemma Exm (t c) (F:Sg→ℝ):Ex t (fun S=>F S*c)=Ex t F*c:=by simp only [Ex,sum_mul,mul_assoc]
lemma Exs (t) (F:I→Sg→ℝ):Ex t (fun S=>∑i,F i S)=∑i,Ex t (F i):=by simp only [Ex,mul_sum]; /-> ⊢ ∑ x, ∑ i, (∏ i, ch (x i) (t i)) ^ 2 * F i x = ∑ i, ∑ S, (∏ i, ch (S i) (t i)) ^ 2 * F i S -/ exact sum_comm
def pc (θ:ℝ→ℝ) (f:X→ℝ) (S:Sg) (x:X):=(∏i,ch (S i) (θ (x i 2)))*f x
lemma pcg {θ f} (s:ContDiff ℝ (⊤:ℕ∞) θ) (h:Good f) (S):Good (pc θ f S):=
  ⟨(contDiff_prod fun i _=>(chs _).comp (s.comp (by fun_prop))).mul h.s,h.k.mul_left⟩
lemma pcn (θ f x):∑S,pc θ f S x^2=f x^2:=by
  simp only [pc,mul_pow]; /-> ⊢ ∑ x_1, (∏ x_2, ch (x_1 x_2) (θ ((x x_2).ofLp 2))) ^ 2 * f x ^ 2 = f x ^ 2 -/ exact Exc _ _
lemma ims0 {θ f} (s:ContDiff ℝ (⊤:ℕ∞) θ) (h:Good f) (x i k):
    ∑S,D (pc θ f S) (ee i k) x^2=D f (ee i k) x^2+(deriv θ (x i 2)*ee i k i 2*f x)^2:=by
  let d:=deriv θ (x i 2)*ee i k i 2
  let u:=fun b:Bool=>(if b then Real.cos (θ (x i 2)) else -Real.sin (θ (x i 2)))*d
  have t:HasDerivAt (fun t:ℝ=>θ (x i 2+t*ee i k i 2)) d 0:=
    (s.differentiable (by simp) (x i 2)).hasDerivAt.comp_of_eq 0 (lin _ _) (by simp)
  have c b:HasDerivAt (fun t:ℝ=>ch b (θ (x i 2+t*ee i k i 2))) (u b) 0:=by
    cases b
    --> ⊢ HasDerivAt (fun t => ch false (θ ((x i).ofLp 2 + t * (ee i k i).ofLp 2))) (u false) 0
    · simpa [ch,u] using t.cos
    --> ⊢ HasDerivAt (fun t => ch true (θ ((x i).ofLp 2 + t * (ee i k i).ofLp 2))) (u true) 0
    · simpa [ch,u] using t.sin
  let F:=fun j b=>if j=i then u b*f x+ch b (θ (x i 2))*D f (ee i k) x else ch b (θ (x j 2))
  have e S:D (pc θ f S) (ee i k) x=∏j,F j (S j):=by
    have:=((c (S i)).mul (h.line x (ee i k))).mul_const (∏j∈univ.erase i,ch (S j) (θ (x j 2)))
    --> this : HasDerivAt (fun y => ((fun t => ch (S i) (θ ((x i).ofLp 2 + t * (ee i k i).ofLp 2))) * fun t => f (x + t • ee i k)) y * ∏ j ∈ univ.erase i, ch (S j) (θ ((x j).ofLp 2))) ((u (S i) * f (x + 0 • ee i k) + ch (S i) (θ ((x i).ofLp 2 + 0 * (ee i k i).ofLp 2)) * D f (ee i k) x) * ∏ j ∈ univ.erase i, ch (S j) (θ ((x j).ofLp 2))) 0
    refine (((pcg s h S).line x _).unique (this.congr_of_eventuallyEq (.of_forall fun t=>?_))).trans ?_
    --> t : ℝ
    --> ⊢ (fun t => pc θ f S (x + t • ee i k)) t = (fun y => ((fun t => ch (S i) (θ ((x i).ofLp 2 + t * (ee i k i).ofLp 2))) * fun t => f (x + t • ee i k)) y * ∏ j ∈ univ.erase i, ch (S j) (θ ((x j).ofLp 2))) t
    · dsimp only [pc]
      --> ⊢ (∏ i_1, ch (S i_1) (θ (((x + t • ee i k) i_1).ofLp 2))) * f (x + t • ee i k) = … t * …
      rw [←mul_prod_erase _ _ (mem_univ i),mul_right_comm]
      --> ⊢ ch (S i) (θ (((x + t • ee i k) i).ofLp 2)) * f (x + t • ee i k) * ∏ x_1 ∈ univ.erase i, ch (S x_1) (θ (((x + t • ee i k) x_1).ofLp 2)) = …
      exact congrArg₂ _ rfl (prod_congr rfl fun j hj=>by simp [ee,ne_of_mem_erase hj])
    --> ⊢ (u (S i) * f (x + 0 • ee i k) + ch (S i) (θ ((x i).ofLp 2 + 0 * (ee i k i).ofLp 2)) * D f (ee i k) x) * ∏ j ∈ univ.erase i, ch (S j) (θ ((x j).ofLp 2)) = ∏ j, F j (S j)
    · rw [←mul_prod_erase _ _ (mem_univ i)]
      --> ⊢ … = F i (S i) * ∏ x ∈ univ.erase i, F x (S x)
      exact congrArg₂ _ (by simp [F]) (prod_congr rfl fun j hj=>by simp [F,ne_of_mem_erase hj])
  simp only [e,←prod_pow]
  --> ⊢ ∑ x, ∏ x_1, F x_1 (x x_1) ^ 2 = D f (ee i k) x ^ 2 + (deriv θ ((x i).ofLp 2) * (ee i k i).ofLp 2 * f x) ^ 2
  rw [sp fun j b=>F j b^2,Fintype.prod_eq_single i (fun j n=>by simp [F,n,ch])]
  --> ⊢ F i true ^ 2 + F i false ^ 2 = D f (ee i k) x ^ 2 + (deriv θ ((x i).ofLp 2) * (ee i k i).ofLp 2 * f x) ^ 2
  simp [F,u,ch]
  --> ⊢ (Real.cos (θ ((x i).ofLp 2)) * d * f x + Real.sin (θ ((x i).ofLp 2)) * D f (ee i k) x) ^ 2 + (-(Real.sin (θ ((x i).ofLp 2)) * d * f x) + Real.cos (θ ((x i).ofLp 2)) * D f (ee i k) x) ^ 2 = …
  linear_combination (norm:=(unfold d;ring)) (D f (ee i k) x^2+(d*f x)^2)*Real.sin_sq_add_cos_sq (θ (x i 2))
def K (w:I→ℝ) (f:X→ℝ) (x:X):=∑i,∑k,(w i*D f (ee i k) x)^2/2
lemma Ki {f} (h:Good f) (w):Integrable (K w f):=by
  unfold K; simp only [mul_pow]
  --> ⊢ Integrable (fun x => ∑ x_1, ∑ x_2, w x_1 ^ 2 * D f (ee x_1 x_2) x ^ 2 / 2) volume
  exact integrable_finset_sum _ fun i _=>integrable_finset_sum _ fun k _=>((h.der _).sq.i.const_mul _).div_const _
lemma ims {θ f} (s:ContDiff ℝ (⊤:ℕ∞) θ) (h:Good f) (x):
    ∑S,K 1 (pc θ f S) x=K 1 f x+(∑i,deriv θ (x i 2)^2/2)*f x^2:=by
  simp only [K,Pi.one_apply,one_mul]
  --> ⊢ ∑ S, ∑ x_1, ∑ x_2, D (pc θ f S) (ee x_1 x_2) x ^ 2 / 2 = ∑ x_1, ∑ x_2, D f (ee x_1 x_2) x ^ 2 / 2 + (∑ x_1, deriv θ ((x x_1).ofLp 2) ^ 2 / 2) * f x ^ 2
  rw [sum_comm,sum_mul,←sum_add_distrib]
  --> ⊢ ∑ y, ∑ x_1, ∑ x_2, D (pc θ f x_1) (ee y x_2) x ^ 2 / 2 = ∑ x_1, (∑ x_2, D f (ee x_1 x_2) x ^ 2 / 2 + deriv θ ((x x_1).ofLp 2) ^ 2 / 2 * f x ^ 2)
  refine sum_congr rfl fun i _=>?_
  --> i : I;  x✝ : i ∈ univ
  --> ⊢ ∑ x_1, ∑ x_2, D (pc θ f x_1) (ee i x_2) x ^ 2 / 2 = ∑ x_1, D f (ee i x_1) x ^ 2 / 2 + deriv θ ((x i).ofLp 2) ^ 2 / 2 * f x ^ 2
  rw [sum_comm]; simp only [←sum_div,ims0 s h]
  --> ⊢ (∑ i_1, (D f (ee i i_1) x ^ 2 + (deriv θ ((x i).ofLp 2) * (ee i i_1 i).ofLp 2 * f x) ^ 2)) / 2 = (∑ i_1, D f (ee i i_1) x ^ 2) / 2 + …
  simp [Fin.sum_univ_three,ee]; /-> ⊢ (D f (Pi.single i (EuclideanSpace.single 0 1)) x ^ 2 + D f (Pi.single i (EuclideanSpace.single 1 1)) x ^ 2 + (D f (Pi.single i (EuclideanSpace.single 2 1)) x ^ 2 + (deriv θ ((x i).ofLp 2) * f x) ^ 2)) / 2 = (D f (Pi.single i (EuclideanSpace.single 0 1)) x ^ 2 + D f (Pi.single i (EuclideanSpace.single 1 1)) x ^ 2 + D f (Pi.single i (EuclideanSpace.single 2 1)) x ^ 2) / 2 + … -/ ring
def mv (M S) (f:X→ℝ) (x:X):=√(J S)*f (B M S x)
lemma mvg {f} (h:Good f) (M S):Good (mv M S f):=
  ⟨contDiff_const.mul (h.s.comp (by rw [Be]; fun_prop)),(h.k.comp_homeomorph (B M S)).mul_left⟩
lemma mvs (M S f x):mv M S f x^2=J S*f (B M S x)^2:=by rw [mv,mul_pow,Real.sq_sqrt (Jp S).le]
lemma mvk {f} (h:Good f) (M S x):K 1 (mv M S f) x=J S*K (ta∘S) f (B M S x):=by
  have e i k:D (mv M S f) (ee i k) x=√(J S)*D f (ta (S i)•ee i k) (B M S x):=by
    refine ((mvg h M S).line _ _).unique (((h.line _ _).const_mul _).congr_of_eventuallyEq (.of_forall fun t=>?_))
    --> t : ℝ
    --> ⊢ (fun t => mv M S f (x + t • ee i k)) t = (fun y => √(J S) * f ((B M S) x + y • ta (S i) • ee i k)) t
    refine congrArg (fun y=>√(J S)*f y) (funext fun j=>?_)
    --> j : I  ⊢ (B M S) (x + t • ee i k) j = ((B M S) x + t • ta (S i) • ee i k) j
    by_cases n:j=i <;> simp [Be,ee,n]
    --> n : j = i
    --> ⊢ ta (S i) • x i + ta (S i) • t • EuclideanSpace.single k 1 - sh M (S i) = ta (S i) • x i - sh M (S i) + t • ta (S i) • EuclideanSpace.single k 1
    module
  simp only [K,e]
  --> ⊢ ∑ x_1, ∑ x_2, (1 x_1 * (√(J S) * D f (ta (S x_1) • ee x_1 x_2) ((B M S) x))) ^ 2 / 2 = J S * ∑ i, ∑ k, ((ta ∘ S) i * D f (ee i k) ((B M S) x)) ^ 2 / 2
  simp [D,mul_sum,mul_pow,Real.sq_sqrt (Jp S).le,mul_div_assoc]
lemma sqs {α} [Fintype α] (a:α→ℝ) (h:∀s t,a s≠0→a t≠0→s=t):(∑s,a s)^2=∑s,a s^2:=by
  simp only [sq,sum_mul_sum]
  exact sum_congr rfl fun s _=>Fintype.sum_eq_single s fun t n=>by
    by_contra e; exact n (h _ _ (right_ne_zero_of_mul e) (left_ne_zero_of_mul e))
@[simp] lemma At (M x):A M true x=x:=by simp [A,ta,sh]
lemma Af (M x):A M false x 2=1000000*(x 2+2*M+2):=by simp [A,ta,sh]; /-> ⊢ 1000000 * x.ofLp 2 + 1000000 * (2 * M + 2) = 1000000 * (x.ofLp 2 + 2 * M + 2) -/ ring
def gl (M θ f) (x:X):=∑S,mv M S (pc θ f S) x
lemma glg {θ f} (s:ContDiff ℝ (⊤:ℕ∞) θ) (h:Good f) (M):Good (gl M θ f):=by
  have:=sum_induction (s:=univ) (fun S=>mv M S (pc θ f S)) Good (fun a b p q=>⟨p.s.add q.s,p.k.add q.k⟩) ⟨contDiff_const,.zero⟩ fun S _=>mvg (pcg s h S) M S
  --> this : Good (∑ x, mv M x (pc θ f x))
  rwa [sum_fn] at this
lemma glp {f} (h:Pauli 7 f) (M θ):Pauli 7 (gl M θ f):=by
  intro i j n u x
  --> i j : Fin 13;  n : i ≠ j;  u : ↑i < 7 ↔ ↑j < 7;  x : Fin 13 → Space
  --> ⊢ gl M θ f (x ∘ ⇑(Equiv.swap i j)) = -gl M θ f x
  let e:=Equiv.swap i j
  have b:Function.Involutive (fun S:Sg=>S∘e):=fun S=>by funext k; /-> S : Sg;  k : I  ⊢ (fun S => S ∘ ⇑e) ((fun S => S ∘ ⇑e) S) k = S k -/ simp [e]
  unfold gl
  --> ⊢ ∑ S, mv M S (pc θ f S) (x ∘ ⇑(Equiv.swap i j)) = -∑ S, mv M S (pc θ f S) x
  rw [←b.bijective.sum_comp,←sum_neg_distrib]
  --> ⊢ ∑ i_1, mv M (i_1 ∘ ⇑e) (pc θ f (i_1 ∘ ⇑e)) (x ∘ ⇑(Equiv.swap i j)) = ∑ x_1, -mv M x_1 (pc θ f x_1) x
  refine sum_congr rfl fun S _=>?_
  --> S : Sg;  x✝ : S ∈ univ
  --> ⊢ mv M (S ∘ ⇑e) (pc θ f (S ∘ ⇑e)) (x ∘ ⇑(Equiv.swap i j)) = -mv M S (pc θ f S) x
  have a:J (S∘e)=J S:=Equiv.prod_comp e fun i=>ta (S i)^3
  have c:B M (S∘e) (x∘Equiv.swap i j)=B M S x∘e:=rfl
  simp only [mv,a,c,pc,Function.comp_apply]
  --> ⊢ √(J S) * ((∏ x_1, ch (S (e x_1)) (θ (((B M S) x (e x_1)).ofLp 2))) * f ((B M S) x ∘ ⇑e)) = -(√(J S) * ((∏ x_1, ch (S x_1) (θ (((B M S) x x_1).ofLp 2))) * f ((B M S) x)))
  rw [Equiv.prod_comp e fun i=>ch (S i) (θ (B M S x i 2)),h i j n u]; /-> ⊢ √(J S) * ((∏ i, ch (S i) (θ (((B M S) x i).ofLp 2))) * -f ((B M S) x)) = … -/ ring
def en (V f:X→ℝ) (x:X):=K 1 f x+V x*f x^2
lemma gle {θ f M} (s:ContDiff ℝ (⊤:ℕ∞) θ) (h:Good f) (b:∀x,f x≠0→∀i,|x i 2|≤M) (x):
    gl M θ f x^2=∑S,mv M S (pc θ f S) x^2 ∧ K 1 (gl M θ f) x=∑S,K 1 (mv M S (pc θ f S)) x:=by
  have a S i:tsupport (mv M S (pc θ f S))⊆{x| |B M S x i 2|≤M}:=
    closure_minimal (fun x n=>b _ (right_ne_zero_of_mul (right_ne_zero_of_mul n)) i) (isClosed_le (by simp only [Be]; fun_prop) (by fun_prop))
  have u S T (p:x∈tsupport (mv M S (pc θ f S))) (q:x∈tsupport (mv M T (pc θ f T))):S=T:=by
    funext i
    --> i : I  ⊢ S i = T i
    have p:=a S i p
    --> p : x ∈ {x | |((B M S) x i).ofLp 2| ≤ M}
    have q:=a T i q
    --> q : x ∈ {x | |((B M T) x i).ofLp 2| ≤ M}
    cases c:S i <;> cases d:T i <;> simp [Be,ta,sh,c,d,abs_le] at p q ⊢ <;> linarith [p.1,p.2,q.1,q.2]
  refine ⟨sqs _ fun S T p q=>u S T (subset_tsupport _ p) (subset_tsupport _ q),?_⟩
  --> ⊢ K 1 (gl M θ f) x = ∑ S, K 1 (mv M S (pc θ f S)) x
  have d v:D (gl M θ f) v x^2=∑S,D (mv M S (pc θ f S)) v x^2:=by
    unfold D gl
    --> ⊢ (fderiv ℝ (fun x => ∑ S, mv M S (pc θ f S) x) x) v ^ 2 = ∑ S, (fderiv ℝ (mv M S (pc θ f S)) x) v ^ 2
    rw [fderiv_fun_sum fun S _=>(mvg (pcg s h S) M S).d x,ContinuousLinearMap.sum_apply]
    --> ⊢ (∑ i, (fderiv ℝ (mv M i (pc θ f i)) x) v) ^ 2 = ∑ S, (fderiv ℝ (mv M S (pc θ f S)) x) v ^ 2
    exact sqs _ fun S T p q=>u S T (tsupport_fderiv_apply_subset ℝ v (subset_tsupport _ p)) (tsupport_fderiv_apply_subset ℝ v (subset_tsupport _ q))
  simp only [K,Pi.one_apply,one_mul,d,sum_div]
  --> ⊢ ∑ x_1, ∑ x_2, ∑ i, D (mv M i (pc θ f i)) (ee x_1 x_2) x ^ 2 / 2 = ∑ S, ∑ x_1, ∑ x_2, D (mv M S (pc θ f S)) (ee x_1 x_2) x ^ 2 / 2
  exact (sum_congr rfl fun _ _=>sum_comm).trans sum_comm
lemma gln {θ f M} (s:ContDiff ℝ (⊤:ℕ∞) θ) (h:Good f) (b:∀x,f x≠0→∀i,|x i 2|≤M):∫x,gl M θ f x^2=∫x,f x^2:=by
  simp only [fun x=>(gle s h b x).1,←pcn θ f]
  --> ⊢ ∫ (x : X), ∑ S, mv M S (pc θ f S) x ^ 2 = ∫ (x : X), ∑ S, pc θ f S x ^ 2
  rw [integral_finset_sum _ fun S _=>(mvg (pcg s h S) M S).sq.i,integral_finset_sum _ fun S _=>(pcg s h S).sq.i]
  --> ⊢ ∑ i, ∫ (a : X), mv M i (pc θ f i) a ^ 2 = ∑ i, ∫ (a : X), pc θ f i a ^ 2
  simp only [mvs]
  --> ⊢ ∑ x, ∫ (a : X), J x * pc θ f x ((B M x) a) ^ 2 = ∑ i, ∫ (a : X), pc θ f i a ^ 2
  exact sum_congr rfl fun S _=>(cov M S (F:=fun x=>pc θ f S x^2)).1
lemma transfer {θ f M} (s:ContDiff ℝ (⊤:ℕ∞) θ) (h:Good f) (b:∀x,f x≠0→∀i,|x i 2|≤M)
    (V U:X→ℝ) (H R:Sg→X→ℝ) (c:ℝ) (iv:Integrable fun x=>V x*f x^2)
    (iu:∀S,Integrable fun x=>U x*mv M S (pc θ f S) x^2)
    (ih:∀S,∃G:X→ℝ,Integrable G ∧ 0≤∫x,G x ∧ ∀x,K (ta∘S) (pc θ f S) x+G x+H S x*pc θ f S x^2≤K 1 (pc θ f S) x)
    (p:∀ᵐ x:X,∀S,pc θ f S x≠0→U (AA M S x)≤V x+H S x+R S x)
    (q:∀x,f x≠0→Ex (fun i=>θ (x i 2)) (fun S=>R S x)+∑i,deriv θ (x i 2)^2/2≤c):
    ∫x,en U (gl M θ f) x≤(∫x,en V f x)+c*∫x,f x^2:=by
  choose G g1 g2 g3 using ih
  --> G : (I → Bool) → X → ℝ;  g1 : ∀ (S : I → Bool), Integrable (G S) volume
  --> g2 : ∀ (S : I → Bool), 0 ≤ ∫ (x : X), G S x
  --> g3 : ∀ (S : I → Bool) (x : X), K (ta ∘ S) (pc θ f S) x + G S x + H S x * pc θ f S x ^ 2 ≤ K 1 (pc θ f S) x
  let F:=fun S x=>K (ta∘S) (pc θ f S) x+U (AA M S x)*pc θ f S x^2
  have e S x:en U (mv M S (pc θ f S)) x=J S*F S (B M S x):=by
    simp only [en,F,mvk (pcg s h S),mvs,AB]; /-> ⊢ J S * K (ta ∘ S) (pc θ f S) ((B M S) x) + U x * (J S * pc θ f S ((B M S) x) ^ 2) = J S * (K (ta ∘ S) (pc θ f S) ((B M S) x) + U x * pc θ f S ((B M S) x) ^ 2) -/ ring
  have i1 S:Integrable fun x=>J S*F S (B M S x):=by
    simp only [←e]; /-> ⊢ Integrable (fun x => en U (mv M S (pc θ f S)) x) volume -/ exact (Ki (mvg (pcg s h S) M S) 1).add (iu S)
  have i2 S:Integrable (F S):=(cov M S).2 (i1 S)
  have i3 S:Integrable fun x=>F S x+G S x:=(i2 S).add (g1 S)
  have i4:Integrable (en V f):=(Ki h 1).add iv
  have a x:en U (gl M θ f) x=∑S,J S*F S (B M S x):=by
    simp only [←e]; /-> ⊢ en U (gl M θ f) x = ∑ x_1, en U (mv M x_1 (pc θ f x_1)) x -/ simp only [en,gle s h b x,sum_add_distrib,mul_sum]
  simp only [a]
  --> ⊢ ∫ (x : X), ∑ S, J S * F S ((B M S) x) ≤ (∫ (x : X), en V f x) + c * ∫ (x : X), f x ^ 2
  trans ∫x,∑S,(F S x+G S x)
  --> ⊢ ∫ (x : X), ∑ S, J S * F S ((B M S) x) ≤ ∫ (x : X), ∑ S, (F S x + G S x)
  · rw [integral_finset_sum _ fun S _=>i1 S,integral_finset_sum _ fun S _=>i3 S]
    --> ⊢ ∑ i, ∫ (a : X), J i * F i ((B M i) a) ≤ ∑ i, ∫ (a : X), F i a + G i a
    refine sum_le_sum fun S _=>?_
    --> S : Sg;  x✝ : S ∈ univ  ⊢ ∫ (a : X), J S * F S ((B M S) a) ≤ ∫ (a : X), F S a + G S a
    rw [(cov M S).1,integral_add (i2 S) (g1 S)]; /-> ⊢ ∫ (x : X), F S x ≤ (∫ (a : X), F S a) + ∫ (a : X), G S a -/ linarith [g2 S]
  --> ⊢ ∫ (x : X), ∑ S, (F S x + G S x) ≤ (∫ (x : X), en V f x) + c * ∫ (x : X), f x ^ 2
  rw [←integral_const_mul,←integral_add i4 (h.sq.i.const_mul c)]
  --> ⊢ ∫ (x : X), ∑ S, (F S x + G S x) ≤ ∫ (a : X), en V f a + c * f a ^ 2
  refine integral_mono_ae (integrable_finset_sum _ fun S _=>i3 S) (i4.add (h.sq.i.const_mul c)) ?_
  --> ⊢ (fun x => ∑ S, (F S x + G S x)) ≤ᵐ[volume] fun a => en V f a + c * f a ^ 2
  filter_upwards [p] with x p
  --> x : X;  p : ∀ (S : Sg), pc θ f S x ≠ 0 → U (AA M S x) ≤ V x + H S x + R S x
  --> ⊢ ∑ S, (F S x + G S x) ≤ en V f x + c * f x ^ 2
  have l S:F S x+G S x≤K 1 (pc θ f S) x+V x*pc θ f S x^2+R S x*pc θ f S x^2:=by
    have:=g3 S x
    --> this : K (ta ∘ S) (pc θ f S) x + G S x + H S x * pc θ f S x ^ 2 ≤ K 1 (pc θ f S) x
    by_cases n:pc θ f S x=0
    --> n : pc θ f S x = 0
    · simpa [F,n] using this
    --> n : ¬pc θ f S x = 0
    · have:=mul_le_mul_of_nonneg_right (p S n) (sq_nonneg (pc θ f S x))
      --> this : U (AA M S x) * pc θ f S x ^ 2 ≤ (V x + H S x + R S x) * pc θ f S x ^ 2
      dsimp only [F]; /-> ⊢ K (ta ∘ S) (pc θ f S) x + U (AA M S x) * pc θ f S x ^ 2 + G S x ≤ … -/ linarith
  refine (sum_le_sum fun S _=>l S).trans ?_
  --> ⊢ ∑ i, (K 1 (pc θ f i) x + V x * pc θ f i x ^ 2 + R i x * pc θ f i x ^ 2) ≤ en V f x + c * f x ^ 2
  have r:∑S,R S x*pc θ f S x^2=Ex (fun i=>θ (x i 2)) (fun S=>R S x)*f x^2:=by
    rw [Ex,sum_mul]; /-> ⊢ ∑ S, R S x * pc θ f S x ^ 2 = ∑ i, (∏ i_1, ch (i i_1) (θ ((x i_1).ofLp 2))) ^ 2 * R i x * f x ^ 2 -/ exact sum_congr rfl fun S _=>by unfold pc; /-> S : Sg;  x✝ : S ∈ univ  ⊢ R S x * ((∏ i, ch (S i) (θ ((x i).ofLp 2))) * f x) ^ 2 = (∏ i, ch (S i) (θ ((x i).ofLp 2))) ^ 2 * R S x * f x ^ 2 -/ ring
  simp only [sum_add_distrib,←mul_sum,pcn,ims s h,r,en]
  --> ⊢ K 1 f x + (∑ x_1, deriv θ ((x x_1).ofLp 2) ^ 2 / 2) * f x ^ 2 + V x * f x ^ 2 + (Ex (fun i => θ ((x i).ofLp 2)) fun S => R S x) * f x ^ 2 ≤ K 1 f x + V x * f x ^ 2 + c * f x ^ 2
  by_cases n:f x=0
  --> n : f x = 0
  · simp [n]
  --> n : ¬f x = 0
  · linarith [mul_le_mul_of_nonneg_right (q x n) (sq_nonneg (f x))]
structure Cut (b k:ℝ) (θ:ℝ→ℝ):Prop where
  s:ContDiff ℝ (⊤:ℕ∞) θ
  l:∀z≤0,θ z=0
  r:∀z,b≤z→θ z=Real.pi/2
  d:∀z,0≤deriv θ z ∧ deriv θ z≤k
lemma cut (b k:ℝ) (hb:1<b) (hk:1.5708*(1/(2*(b/2-0.00001)))≤k):∃θ,Cut b k θ:=by
  let u:ContDiffBump (b/2):=⟨b/2-0.00001,b/2,by linarith,by linarith⟩
  have su:Function.support (u.normed volume)=Set.Ioo 0 b:=by
    rw [u.support_normed_eq,Real.ball_eq_Ioo]; /-> ⊢ Set.Ioo (b / 2 - u.rOut) (b / 2 + u.rOut) = Set.Ioo 0 b -/ simp [u]
  let θ:=fun z=>Real.pi/2*∫t in (0:ℝ)..z,u.normed volume t
  have d z:HasDerivAt θ (Real.pi/2*u.normed volume z) z:=(u.continuous_normed.integral_hasStrictDerivAt 0 z).hasDerivAt.const_mul _
  have e:deriv θ=_:=funext fun z=>(d z).deriv
  --> e : deriv θ = fun z => Real.pi / 2 * u.normed volume z
  refine ⟨θ,contDiff_infty_iff_deriv.2 ⟨fun z=>(d z).differentiableAt,e ▸ contDiff_const.mul u.contDiff_normed⟩,fun z h=>?_,fun z h=>?_,fun z=>?_⟩
  --> z : ℝ;  h : z ≤ 0  ⊢ θ z = 0
  · apply mul_eq_zero_of_right
    --> ⊢ ∫ (t : ℝ) in 0..z, u.normed volume t = 0
    rw [intervalIntegral.integral_of_ge h,neg_eq_zero]
    --> ⊢ ∫ (x : ℝ) in Set.Ioc z 0, u.normed volume x ∂volume = 0
    refine setIntegral_eq_zero_of_forall_eq_zero fun t ht=>?_
    --> t : ℝ;  ht : t ∈ Set.Ioc z 0  ⊢ u.normed volume t = 0
    by_contra n; /-> n : ¬u.normed volume t = 0  ⊢ False -/ exact (su.subset n).1.not_ge ht.2
  --> z : ℝ;  h : b ≤ z  ⊢ θ z = Real.pi / 2
  · unfold θ
    --> ⊢ Real.pi / 2 * ∫ (t : ℝ) in 0..z, u.normed volume t = Real.pi / 2
    rw [intervalIntegral.integral_eq_integral_of_support_subset (by rw [su]; exact fun t p=>⟨p.1,p.2.le.trans h⟩),u.integral_normed,mul_one]
  --> z : ℝ  ⊢ 0 ≤ deriv θ z ∧ deriv θ z ≤ k
  · rw [e]
    --> ⊢ 0 ≤ (fun z => Real.pi / 2 * u.normed volume z) z ∧ (fun z => Real.pi / 2 * u.normed volume z) z ≤ k
    have n:=u.nonneg_normed (μ:=volume) z
    --> n : 0 ≤ u.normed volume z
    have l:=u.normed_le_div_measure_closedBall_rIn volume z
    --> l : u.normed volume z ≤ 1 / volume.real (Metric.closedBall (b / 2) u.rIn)
    rw [Real.volume_real_closedBall u.rIn_pos.le] at l
    --> l : u.normed volume z ≤ 1 / (2 * u.rIn)
    exact ⟨by positivity,(mul_le_mul (by linarith [Real.pi_lt_d4]) l n (by norm_num)).trans hk⟩
def sl (x:ℚ):ℚ:=if 0<x then (max 0 (x-x^3/6))^2 else 0
lemma sll (x:ℚ) (t:ℝ) (h:x≤t) (u:t≤Real.pi/2):sl x≤Real.sin t^2:=by
  unfold sl; split_ifs with p
  --> p : 0 < x  ⊢ ↑(max 0 (x - x ^ 3 / 6) ^ 2) ≤ Real.sin t ^ 2
  · have p:(0:ℝ)<x:=by exact_mod_cast p
    push_cast
    --> ⊢ max 0 (↑x - ↑x ^ 3 / 6) ^ 2 ≤ Real.sin t ^ 2
    refine pow_le_pow_left₀ (le_max_left _ _) (max_le (Real.sin_nonneg_of_nonneg_of_le_pi (by linarith) (by linarith)) ?_) 2
    --> ⊢ ↑x - ↑x ^ 3 / 6 ≤ Real.sin t
    exact (Real.sin_gt_sub_cube p).le.trans (Real.sin_le_sin_of_le_of_le_pi_div_two (by linarith) u h)
  --> p : ¬0 < x  ⊢ ↑0 ≤ Real.sin t ^ 2
  · simp [sq_nonneg]
lemma cell {b k:ℚ} {θ} (c:Cut b k θ) (l h:ℚ) (z:ℝ) (p:0≤z) (q:z≤b) (hl:l≤z) (hh:z≤h):
    sl (1.57079-k*(b-l))≤Real.sin (θ z)^2 ∧ Real.sin (θ z)^2≤1-sl (1.57079-k*h):=by
  have d:=c.s.differentiable (by simp)
  --> d : Differentiable ℝ θ
  have m:=monotone_of_deriv_nonneg d fun z=>(c.d z).1
  --> m : Monotone θ
  have a:=image_sub_le_mul_sub_of_deriv_le d (fun z=>(c.d z).2) p
  --> a : θ z - θ 0 ≤ ↑k * (z - 0)
  have a':=image_sub_le_mul_sub_of_deriv_le d (fun z=>(c.d z).2) q
  --> a' : θ ↑b - θ z ≤ ↑k * (↑b - z)
  have:=m p; have:=m q; have:=c.l 0 le_rfl; have:=c.r b le_rfl
  --> this✝² : θ 0 ≤ θ z;  this✝¹ : θ z ≤ θ ↑b;  this✝ : θ 0 = 0;  this : θ ↑b = Real.pi / 2
  have:=(c.d 0).1.trans (c.d 0).2
  --> this : 0 ≤ ↑k
  have:=Real.pi_gt_d6
  --> this : 3.141592 < Real.pi
  refine ⟨sll _ _ (by push_cast; nlinarith) (by linarith),?_⟩
  --> ⊢ Real.sin (θ z) ^ 2 ≤ 1 - ↑(sl (1.57079 - k * h))
  have:=sll (1.57079-k*h) (Real.pi/2-θ z) (by push_cast; nlinarith) (by linarith)
  --> this : ↑(sl (1.57079 - k * h)) ≤ Real.sin (Real.pi / 2 - θ z) ^ 2
  rw [Real.sin_pi_div_two_sub,Real.cos_sq'] at this; /-> this : ↑(sl (1.57079 - k * h)) ≤ 1 - Real.sin (θ z) ^ 2 -/ linarith
lemma grid (P:ℚ→ℚ→Prop) (b:ℚ) (H:∀n:ℕ,n∈List.range 1500→P (b*n/1500) (b*(n+1)/1500)) (z:ℝ) (p:0<z) (q:z<b):∃l h:ℚ,(0:ℝ)≤l ∧ l≤z ∧ z≤h ∧ P l h:=by
  have r:=p.trans q
  --> r : 0 < ↑b
  have n:0≤z*1500/b:=by positivity
  refine ⟨_,_,?_,?_,?_,H ⌊z*1500/b⌋₊ (List.mem_range.2 ((Nat.floor_lt n).2 ?_))⟩ <;> push_cast
  --> ⊢ 0 ≤ ↑b * ↑⌊z * 1500 / ↑b⌋₊ / 1500
  · positivity
  --> ⊢ ↑b * ↑⌊z * 1500 / ↑b⌋₊ / 1500 ≤ z
  · linarith [(le_div_iff₀ r).1 (Nat.floor_le n)]
  --> ⊢ z ≤ ↑b * (↑⌊z * 1500 / ↑b⌋₊ + 1) / 1500
  · linarith [(div_lt_iff₀ r).1 (Nat.lt_floor_add_one (z*1500/b))]
  --> ⊢ z * 1500 / ↑b < 1500
  · rw [div_lt_iff₀ r]; /-> ⊢ z * 1500 < 1500 * ↑b -/ linarith
def mir (x:Space):Space:=!₂[x 0,x 1,-x 2]
def u (x y:Space):ℝ:=1/‖x-y‖
def w (x y:Space):ℝ:=u x (mir y)
lemma nm (x:Space):‖x‖=√(x 0^2+x 1^2+x 2^2):=by simp [EuclideanSpace.norm_eq,Fin.sum_univ_three]
lemma nz (x y:Space):x 2-y 2≤‖x-y‖:=(le_abs_self _).trans (PiLp.norm_apply_le (x-y) 2)
lemma nw (x y:Space):x 2+y 2≤‖x-mir y‖:=by simpa [mir] using nz x (mir y)
lemma us (x y):u x y=u y x:=by simp [u,norm_sub_rev]
lemma ws (x y):w x y=w y x:=by simp only [w,u,nm]; congr 2; simp [mir]; ring
lemma u0 (x y):0≤u x y:=by unfold u; positivity
lemma w0 (x y):0≤w x y:=u0 _ _
lemma uu (x):u x x=0:=by simp [u]
lemma nd (x y:Space):‖x-mir y‖^2=‖x-y‖^2+4*x 2*y 2:=by
  simp [EuclideanSpace.norm_sq_eq,Fin.sum_univ_three,mir]; ring
lemma ww (x:Space) (p:0<x 2):w x x=1/x 2/2:=by
  have:‖x-mir x‖=2*x 2:=(sq_eq_sq₀ (norm_nonneg _) (by positivity)).1 (by rw [nd]; simp; /-> ⊢ 4 * x.ofLp 2 * x.ofLp 2 = (2 * x.ofLp 2) ^ 2 -/ ring)
  rw [w,u,this]; /-> ⊢ 1 / (2 * x.ofLp 2) = 1 / x.ofLp 2 / 2 -/ ring
lemma wl (x y:Space) (c:ℝ) (p:0<c) (h:c≤x 2+y 2):w x y≤1/c:=one_div_le_one_div_of_le p (h.trans (nw x y))
def nu (f:Space→ℝ):=4*f !₂[1.533,0,15]+8*f !₂[-1.27,0,15]+f !₂[4.026,0,15]
lemma nul (f:Space→ℝ) (c) (h:∀y:Space,y 2=15→f y≤c):nu f≤13*c:=by
  unfold nu; linarith [h !₂[1.533,0,15] rfl,h !₂[-1.27,0,15] rfl,h !₂[4.026,0,15] rfl]
lemma nu0 (x):0≤nu (u x) ∧ 0≤nu (w x):=by unfold nu w u; /-> ⊢ 0 ≤ 4 * (1 / ‖x - !₂[1.533, 0, 15]‖) + 8 * (1 / ‖x - !₂[-1.27, 0, 15]‖) + 1 / ‖x - !₂[4.026, 0, 15]‖ ∧ 0 ≤ 4 * (1 / ‖x - mir !₂[1.533, 0, 15]‖) + 8 * (1 / ‖x - mir !₂[-1.27, 0, 15]‖) + 1 / ‖x - mir !₂[4.026, 0, 15]‖ -/ constructor <;> positivity
def CC:=nu (fun x=>nu (w x))/2
lemma CCb:2.8073≤CC ∧ CC≤2.8083:=by
  have a (x y l:ℝ) (p:0<l) (h:l^2≤(x-y)^2+900 ∧ (x-y)^2+900≤(l+0.0001)^2):1/(l+0.0001)≤w !₂[x,0,15] !₂[y,0,15] ∧ w !₂[x,0,15] !₂[y,0,15]≤1/l:=by
    have:w !₂[x,0,15] !₂[y,0,15]=1/√((x-y)^2+900):=by simp only [w,u,nm]; congr 2; simp [mir]; /-> ⊢ (15 + 15) ^ 2 = 900 -/ norm_num
    rw [this]
    --> ⊢ 1 / (l + 1e-4) ≤ 1 / √((x - y) ^ 2 + 900) ∧ 1 / √((x - y) ^ 2 + 900) ≤ 1 / l
    exact ⟨one_div_le_one_div_of_le (by positivity) (Real.sqrt_le_iff.2 ⟨by positivity,h.2⟩),one_div_le_one_div_of_le p (Real.le_sqrt_of_sq_le h.1)⟩
  have b (x:ℝ):w !₂[x,0,15] !₂[x,0,15]=1/15/2:=ww _ (by simp)
  have p:=a 1.533 (-1.27) 30.1306 (by norm_num) (by norm_num)
  --> p : 1 / (30.1306 + 1e-4) ≤ w !₂[1.533, 0, 15] !₂[-1.27, 0, 15] ∧ w !₂[1.533, 0, 15] !₂[-1.27, 0, 15] ≤ 1 / 30.1306
  have q:=a 1.533 4.026 30.1034 (by norm_num) (by norm_num)
  --> q : 1 / (30.1034 + 1e-4) ≤ w !₂[1.533, 0, 15] !₂[4.026, 0, 15] ∧ w !₂[1.533, 0, 15] !₂[4.026, 0, 15] ≤ 1 / 30.1034
  have r:=a (-1.27) 4.026 30.4638 (by norm_num) (by norm_num)
  --> r : 1 / (30.4638 + 1e-4) ≤ w !₂[-1.27, 0, 15] !₂[4.026, 0, 15] ∧ w !₂[-1.27, 0, 15] !₂[4.026, 0, 15] ≤ 1 / 30.4638
  simp only [CC,nu,b]
  rw [ws !₂[4.026,0,15],ws !₂[4.026,0,15],ws !₂[-1.27,0,15] !₂[1.533,0,15]]
  norm_num at p q r ⊢
  --> p : 10000 / 301307 ≤ w !₂[1533 / 1000, 0, 15] !₂[-(127 / 100), 0, 15] ∧ w !₂[1533 / 1000, 0, 15] !₂[-(127 / 100), 0, 15] ≤ 5000 / 150653
  --> q : 2000 / 60207 ≤ w !₂[1533 / 1000, 0, 15] !₂[2013 / 500, 0, 15] ∧ w !₂[1533 / 1000, 0, 15] !₂[2013 / 500, 0, 15] ≤ 5000 / 150517
  --> r : 10000 / 304639 ≤ w !₂[-(127 / 100), 0, 15] !₂[2013 / 500, 0, 15] ∧ w !₂[-(127 / 100), 0, 15] !₂[2013 / 500, 0, 15] ≤ 5000 / 152319
  --> ⊢ (long)
  constructor <;> linarith [p.1,p.2,q.1,q.2,r.1,r.2]
def V0 (x:X):=coulomb nuclei x+nuclearRepulsion nuclei
def V1 (x:X):=V0 x+1*imageEnergy nuclei x
lemma V0e (x):V0 x=nuclearRepulsion nuclei-∑i,nu (u (x i))+(1/2)*∑i,∑j,u (x i) (x j):=by
  have a i j:u (x i) (x j)=(if j∈Iio i then u (x i) (x j) else 0)+(if i∈Iio j then u (x j) (x i) else 0):=by
    rcases lt_trichotomy i j with h|h|h
    --> h : i < j
    · simp [h,h.not_gt,us]
    --> h : i = j
    · simp [h,uu]
    --> h : j < i
    · simp [h,h.not_gt]
  have b:=sum_congr (s₁:=univ) rfl fun i _=>sum_congr (s₁:=univ) rfl fun j _=>a i j
  --> b : ∑ i, ∑ j, u (x i) (x j) = ∑ i, ∑ j, ((if j ∈ Iio i then u (x i) (x j) else 0) + if i ∈ Iio j then u (x j) (x i) else 0)
  simp only [sum_add_distrib] at b
  --> b : ∑ i, ∑ j, u (x i) (x j) = (∑ x_1, ∑ x_2, if x_2 ∈ Iio x_1 then u (x x_1) (x x_2) else 0) + ∑ x_1, ∑ x_2, if x_1 ∈ Iio x_2 then u (x x_2) (x x_1) else 0
  rw [sum_comm (f:=fun i j=>if i∈Iio j then u (x j) (x i) else 0)] at b
  --> b : ∑ i, ∑ j, u (x i) (x j) = … + ∑ y, ∑ x_1, if x_1 ∈ Iio y then u (x y) (x x_1) else 0
  simp only [Fintype.sum_ite_mem] at b
  --> b : ∑ i, ∑ j, u (x i) (x j) = ∑ x_1, ∑ i < x_1, u (x x_1) (x i) + ∑ x_1, ∑ i < x_1, u (x x_1) (x i)
  have c i:(nuclei.map fun n=>n.1/‖x i-n.2‖).sum=nu (u (x i)):=by simp [nuclei,nu,u]; /-> ⊢ 4 / ‖x i - !₂[1.533, 0, 15]‖ + (8 / ‖x i - !₂[-1.27, 0, 15]‖ + ‖x i - !₂[4.026, 0, 15]‖⁻¹) = 4 * ‖x i - !₂[1.533, 0, 15]‖⁻¹ + 8 * ‖x i - !₂[-1.27, 0, 15]‖⁻¹ + ‖x i - !₂[4.026, 0, 15]‖⁻¹ -/ ring
  rw [b]; simp only [V0,coulomb,c,sum_sub_distrib,u]; /-> ⊢ ∑ x_1, ∑ j < x_1, 1 / ‖x x_1 - x j‖ - ∑ x_1, nu (u (x x_1)) + nuclearRepulsion nuclei = … + 1 / 2 * (∑ x_1, ∑ i < x_1, 1 / ‖x x_1 - x i‖ + ∑ x_1, ∑ i < x_1, 1 / ‖x x_1 - x i‖) -/ ring
lemma V1e (x):V1 x=V0 x-CC+∑i,nu (w (x i))-(1/2)*∑i,∑j,w (x i) (x j):=by
  have a (c:ℝ) (x y:Space):c/‖x-!₂[y 0,y 1,-y 2]‖=c*w x y:=by simp [w,u,mir,div_eq_mul_inv]
  have b (c:ℝ) i:w !₂[c,0,15] (x i)=w (x i) !₂[c,0,15]:=ws _ _
  simp only [V1,imageEnergy,a]
  --> ⊢ V0 x + 1 * ((List.map (fun a => (List.map (fun b => a.1 * -b.1 * w a.2 b.2) (nuclei ++ List.ofFn fun i => (-1, x i))).sum) (nuclei ++ List.ofFn fun i => (-1, x i))).sum / 2) = …
  simp only [nuclei,List.map_append,List.sum_append,List.map_cons,List.map_nil,List.sum_cons,List.sum_nil,List.map_ofFn,List.sum_ofFn,Function.comp_def,CC,nu,b,sum_add_distrib,←mul_sum]
  ring
section
variable {f a b:X→ℝ}
def In (f a:X→ℝ):=Integrable fun x=>a x*f x^2
lemma In.ad (p:In f a) (q:In f b):In f fun x=>a x+b x:=by simp only [In,add_mul]; exact Integrable.add p q
lemma In.su (p:In f a) (q:In f b):In f fun x=>a x-b x:=by simp only [In,sub_mul]; exact Integrable.sub p q
lemma In.mu (p:In f a) (c:ℝ):In f fun x=>c*a x:=by simp only [In,mul_assoc]; /-> ⊢ Integrable (fun x => c * (a x * f x ^ 2)) volume -/ exact Integrable.const_mul p c
lemma Ins {a:I→X→ℝ} (p:∀i,In f (a i)):In f fun x=>∑i,a i x:=by simp only [In,sum_mul]; exact integrable_finset_sum _ fun i _=>p i
lemma Inc (h:Good f) (c):In f fun _=>c:=h.sq.i.const_mul c
lemma Inn {a:X→Space→ℝ} (p:∀y,In f fun x=>a x y):In f fun x=>nu (a x):=(((p _).mu 4).ad ((p _).mu 8)).ad (p _)
lemma I0 (h:Good f):In f V0:=by
  rw [funext V0e]
  --> ⊢ In f fun x => nuclearRepulsion nuclei - ∑ i, nu (u (x i)) + 1 / 2 * ∑ i, ∑ j, u (x i) (x j)
  exact ((Inc h _).su (Ins fun i=>Inn fun y=>coul1 h.sq i y)).ad ((Ins fun i=>Ins fun j=>coul2 h.sq i j).mu _)
lemma I1 (h:Good f) (W:Wall f):In f V1:=by
  rw [funext V1e]
  --> ⊢ In f fun x => V0 x - CC + ∑ i, nu (w (x i)) - 1 / 2 * ∑ i, ∑ j, w (x i) (x j)
  refine (((I0 h).su (Inc h _)).ad (Ins fun i=>Inn fun y=>coul1 h.sq i (mir y))).su (In.mu (Ins fun i=>Ins fun j=>?_) _)
  --> i j : I  ⊢ In f fun x => w (x i) (x j)
  exact wallI h W i (fun x=>‖x i-mir (x j)‖) (Continuous.measurable (by unfold mir; fun_prop)) fun x p=>by linarith [nw (x i) (x j),p j]
end
def n1 (b:Bool):ℝ:=if b then 1 else 0
def n0 (b:Bool):ℝ:=if b then 0 else 1
lemma E1 (t i):Ex t (fun S=>n1 (S i))=Real.sin (t i)^2:=by rw [Ex1]; /-> ⊢ Real.sin (t i) ^ 2 * n1 true + Real.cos (t i) ^ 2 * n1 false = Real.sin (t i) ^ 2 -/ simp [n1]
lemma E0 (t i):Ex t (fun S=>n0 (S i))=1-Real.sin (t i)^2:=by rw [Ex1]; /-> ⊢ Real.sin (t i) ^ 2 * n0 true + Real.cos (t i) ^ 2 * n0 false = 1 - Real.sin (t i) ^ 2 -/ simp [n0,Real.cos_sq']
lemma E2 (t i j):Ex t (fun S=>n1 (S i)*n1 (S j))=Real.sin (t i)^2*(Real.sin (t j)^2+if i=j then 1-Real.sin (t j)^2 else 0):=by
  by_cases h:i=j
  --> h : i = j
  · subst h; rw [Ex1 t i fun b=>n1 b*n1 b]; /-> ⊢ Real.sin (t i) ^ 2 * (n1 true * n1 true) + Real.cos (t i) ^ 2 * (n1 false * n1 false) = Real.sin (t i) ^ 2 * (Real.sin (t i) ^ 2 + if i = i then 1 - Real.sin (t i) ^ 2 else 0) -/ simp [n1]
  --> h : ¬i = j
  · have:=Exp t {i,j} fun _=>n1
    --> this : (Ex t fun S => ∏ i ∈ {i, j}, n1 (S i)) = ∏ i ∈ {i, j}, (Real.sin (t i) ^ 2 * n1 true + Real.cos (t i) ^ 2 * n1 false)
    simp only [prod_pair h] at this; rw [this]; /-> this : (Ex t fun S => n1 (S i) * n1 (S j)) = … * (Real.sin (t j) ^ 2 * n1 true + Real.cos (t j) ^ 2 * n1 false)  ⊢ (Real.sin (t i) ^ 2 * n1 true + Real.cos (t i) ^ 2 * n1 false) * (Real.sin (t j) ^ 2 * n1 true + Real.cos (t j) ^ 2 * n1 false) = … -/ simp [n1,h]
lemma uff (M x y):u (A M false x) (A M false y)=u x y/1000000:=by
  simp only [u,A,←smul_sub,norm_smul]; simp [ta]; /-> ⊢ ‖x - y‖⁻¹ * 1000000⁻¹ = ‖x - y‖⁻¹ / 1000000 -/ ring
lemma uft {M} {x y:Space} (p:|x 2|≤M) (q:|y 2|≤M):u (A M false x) y≤1/1000000:=by
  refine one_div_le_one_div_of_le (by norm_num) (le_trans ?_ (nz _ _))
  --> ⊢ 1000000 ≤ (A M false x).ofLp 2 - y.ofLp 2
  rw [Af]; rw [abs_le] at p q; /-> p : -M ≤ x.ofLp 2 ∧ x.ofLp 2 ≤ M;  q : -M ≤ y.ofLp 2 ∧ y.ofLp 2 ≤ M  ⊢ 1000000 ≤ 1000000 * (x.ofLp 2 + 2 * M + 2) - y.ofLp 2 -/ linarith [p.1,p.2,q.2]
macro "bs":tactic=>`(tactic|simp only [n1,n0,At,uff,Bool.false_eq_true,if_true,if_false])
lemma pairU {M} {x y:Space} (p:|x 2|≤M) (q:|y 2|≤M) (a b):u (A M a x) (A M b y)≤u x y+1/1000000:=by
  cases a <;> cases b <;> bs <;> linarith [uft p q,uft q p,us x (A M false y),u0 x y]
lemma pairL {M} {x y:Space} (p:|x 2|≤M) (q:|y 2|≤M) (r:0<x 2) (s:0<y 2) (n:x≠y) (a b):
    u (A M a x) (A M b y)+w x y≤u x y+1/1000000+n0 a*(1/x 2)/1000000+n1 a*n1 b*(1/x 2)/4+n1 b*n1 a*(1/y 2)/4:=by
  have:w x y≤u x y:=one_div_le_one_div_of_le (norm_pos_iff.2 (sub_ne_zero.2 n)) (le_of_sq_le_sq (by rw [nd]; nlinarith) (norm_nonneg _))
  have:=wl x y _ r (by linarith)
  --> this : w x y ≤ 1 / x.ofLp 2
  have:w x y≤(1/x 2+1/y 2)/4:=(wl x y _ (add_pos r s) le_rfl).trans (by field_simp; /-> ⊢ x.ofLp 2 * y.ofLp 2 * 4 ≤ (x.ofLp 2 + y.ofLp 2) * (y.ofLp 2 + x.ofLp 2) -/ nlinarith [sq_nonneg (x 2-y 2)])
  cases a <;> cases b <;> bs <;> linarith [uft p q,uft q p,us x (A M false y),one_div_pos.2 r]
lemma ul (x y:Space) (h:y 2=15):15-x 2≤‖x-y‖:=by rw [norm_sub_rev,←h]; exact nz _ _
lemma scr (x:Space) (p:0<x 2) (q:x 2<15):nu (u x)-nu (w x)≤13*(1/(15-x 2)-1/(15+x 2)):=by
  refine le_trans (by unfold nu; linarith) (nul (fun y=>u x y-w x y) _ fun y h=>?_)
  --> y : Space;  h : y.ofLp 2 = 15  ⊢ u x y - w x y ≤ 1 / (15 - x.ofLp 2) - 1 / (15 + x.ofLp 2)
  have e (a b:ℝ) (p:0<a) (q:0<b) (h:b^2=a^2+60*x 2):1/a-1/b=60*x 2/(a*b*(a+b)):=by field_simp; /-> ⊢ (b - a) * (a + b) = 60 * x.ofLp 2 -/ linarith
  have a:=ul x y h
  --> a : 15 - x.ofLp 2 ≤ ‖x - y‖
  have b:15+x 2≤‖x-mir y‖:=by linarith [nw x y]
  have c:0<15-x 2:=by linarith
  unfold w u
  --> ⊢ 1 / ‖x - y‖ - 1 / ‖x - mir y‖ ≤ 1 / (15 - x.ofLp 2) - 1 / (15 + x.ofLp 2)
  rw [e _ _ (by linarith) (by linarith) (by rw [nd,h]; ring),e (15-x 2) _ c (by linarith) (by ring)]
  --> ⊢ 60 * x.ofLp 2 / (‖x - y‖ * ‖x - mir y‖ * (‖x - y‖ + ‖x - mir y‖)) ≤ 60 * x.ofLp 2 / ((15 - x.ofLp 2) * (15 + x.ofLp 2) * (15 - x.ofLp 2 + (15 + x.ofLp 2)))
  gcongr
lemma mix {l h p a b c:ℝ} (r:l≤p ∧ p≤h) (x:(1-l)*a+l*b≤c) (y:(1-h)*a+h*b≤c):(1-p)*a+p*b≤c:=by
  rcases le_total a b with t|t <;> nlinarith [r.1,r.2]
lemma numU {θ} (c:Cut (5.10000:ℚ) (0.30801:ℚ) θ) (z:ℝ):
    (1-Real.sin (θ z)^2)*(13*(1/(15-z)))+Real.sin (θ z)^2*(13*(1/(15+z))-1/z/4)≤0.89705:=by
  rcases le_or_gt z 0 with p|p
  --> p : z ≤ 0
  · have:1/(15-z)≤1/15:=by gcongr; /-> ⊢ 15 ≤ 15 - z -/ linarith
    rw [c.l z p,Real.sin_zero]; /-> ⊢ (1 - 0 ^ 2) * (13 * (1 / (15 - z))) + 0 ^ 2 * (13 * (1 / (15 + z)) - 1 / z / 4) ≤ 0.89705 -/ linarith
  --> p : 0 < z
  rcases le_or_gt ((5.10000:ℚ):ℝ) z with q|q
  --> q : ↑5.10000 ≤ z
  · have:1/(15+z)≤1/15:=by gcongr; /-> ⊢ 15 ≤ 15 + z -/ linarith
    rw [c.r z q,Real.sin_pi_div_two]; /-> ⊢ (1 - 1 ^ 2) * (13 * (1 / (15 - z))) + 1 ^ 2 * (13 * (1 / (15 + z)) - 1 / z / 4) ≤ 0.89705 -/ linarith [one_div_pos.2 p]
  --> q : z < ↑5.10000
  obtain ⟨l,h,l0,hl,hh,a,b,d⟩:=grid (fun l h=>let F:=fun p:ℚ=>(1-p)*(13*(1/(15-h)))+p*(13*(1/(15+l))-1/h/4); h≤14 ∧ F (sl (1.57079-0.30801*(5.10000-l)))≤0.89705 ∧ F (1-sl (1.57079-0.30801*h))≤0.89705) 5.10000 (by decide +kernel) z p q
  --> l h : ℚ;  l0 : 0 ≤ ↑l;  hl : ↑l ≤ z;  hh : z ≤ ↑h;  a : h ≤ 14
  --> b : (fun p => (1 - p) * (13 * (1 / (15 - h))) + p * (13 * (1 / (15 + l)) - 1 / h / 4)) (sl (1.57079 - 0.30801 * (5.10000 - l))) ≤ 0.89705
  --> d : (fun p => (1 - p) * (13 * (1 / (15 - h))) + p * (13 * (1 / (15 + l)) - 1 / h / 4)) (1 - sl (1.57079 - 0.30801 * h)) ≤ 0.89705
  rw [←Rat.cast_le (K:=ℝ)] at a b d
  --> a : ↑h ≤ ↑14;  b : ↑(… …) ≤ ↑0.89705;  d : ↑(… (1 - sl (1.57079 - 0.30801 * h))) ≤ ↑0.89705
  push_cast at a b d
  --> a : ↑h ≤ 14
  --> b : (1 - ↑…) * (13 * (1 / (15 - ↑h))) + ↑(sl (1.57079 - 0.30801 * (5.10000 - l))) * (13 * (1 / (15 + ↑l)) - 1 / ↑h / 4) ≤ 0.89705
  --> d : (1 - (1 - ↑(sl (1.57079 - 0.30801 * h)))) * (13 * (1 / (15 - ↑h))) + (1 - ↑(sl (1.57079 - 0.30801 * h))) * (13 * (1 / (15 + ↑l)) - 1 / ↑h / 4) ≤ 0.89705
  refine le_trans ?_ (mix (cell c l h z p.le q.le hl hh) b d)
  --> ⊢ … ≤ (1 - Real.sin (θ z) ^ 2) * (13 * (1 / (15 - ↑h))) + Real.sin (θ z) ^ 2 * (13 * (1 / (15 + ↑l)) - 1 / ↑h / 4)
  have:=sub_nonneg.2 (Real.sin_sq_le_one (θ z))
  --> this : 0 ≤ 1 - Real.sin (θ z) ^ 2
  gcongr; /-> ⊢ 0 < 15 - ↑h -/ linarith
lemma numL {θ} (c:Cut (8.50000:ℚ) (0.18481:ℚ) θ) (z:ℝ) (p:0<z):Real.sin (θ z)^2≤0.13405*z ∧
    (1-Real.sin (θ z)^2)*(13*(1/(15-z)-1/(15+z))+0.0317)+Real.sin (θ z)^2*(3*0.13405)≤0.55740:=by
  rcases le_or_gt ((8.50000:ℚ):ℝ) z with q|q
  --> q : ↑8.50000 ≤ z
  · rw [c.r z q,Real.sin_pi_div_two]; push_cast at q; /-> q : 8.50000 ≤ z  ⊢ 1 ^ 2 ≤ 0.13405 * z ∧ (1 - 1 ^ 2) * … + 1 ^ 2 * (3 * 0.13405) ≤ 0.55740 -/ constructor <;> linarith
  --> q : z < ↑8.50000
  obtain ⟨l,h,l0,hl,hh,a,b,d,e⟩:=grid (fun l h=>let F:=fun p:ℚ=>(1-p)*(13*(1/(15-h)-1/(15+h))+0.0317)+p*(3*0.13405); h≤14 ∧ F (sl (1.57079-0.18481*(8.50000-l)))≤0.55740 ∧ F (1-sl (1.57079-0.18481*h))≤0.55740 ∧ (h≤3 ∨ 1-sl (1.57079-0.18481*h)≤0.13405*l)) 8.50000 (by decide +kernel) z p q
  --> l h : ℚ;  l0 : 0 ≤ ↑l;  hl : ↑l ≤ z;  hh : z ≤ ↑h;  a : h ≤ 14
  --> b : (fun p => (1 - p) * (13 * (1 / (15 - h) - 1 / (15 + h)) + 317e-4) + p * (3 * 0.13405)) (sl (1.57079 - 0.18481 * (8.50000 - l))) ≤ 0.55740
  --> d : (fun p => (1 - p) * (13 * (1 / (15 - h) - 1 / (15 + h)) + 317e-4) + p * (3 * 0.13405)) (1 - sl (1.57079 - 0.18481 * h)) ≤ 0.55740
  --> e : h ≤ 3 ∨ 1 - sl (1.57079 - 0.18481 * h) ≤ 0.13405 * l
  rw [←Rat.cast_le (K:=ℝ)] at a b d
  --> a : ↑h ≤ ↑14;  b : ↑(… …) ≤ ↑0.55740;  d : ↑(… (1 - sl (1.57079 - 0.18481 * h))) ≤ ↑0.55740
  push_cast at a b d
  --> a : ↑h ≤ 14
  --> b : (1 - ↑…) * (13 * (1 / (15 - ↑h) - 1 / (15 + ↑h)) + 317e-4) + ↑(sl (1.57079 - 0.18481 * (8.50000 - l))) * (3 * 0.13405) ≤ 0.55740
  --> d : (1 - (1 - ↑(sl (1.57079 - 0.18481 * h)))) * (13 * (1 / (15 - ↑h) - 1 / (15 + ↑h)) + 317e-4) + (1 - ↑(sl (1.57079 - 0.18481 * h))) * (3 * 0.13405) ≤ 0.55740
  have C:=cell c l h z p.le q.le hl hh
  --> C : ↑(sl (1.57079 - 0.18481 * (8.50000 - l))) ≤ Real.sin (θ z) ^ 2 ∧ Real.sin (θ z) ^ 2 ≤ 1 - ↑(sl (1.57079 - 0.18481 * h))
  constructor
  --> ⊢ Real.sin (θ z) ^ 2 ≤ 0.13405 * z
  · rcases e with e|e <;> rw [←Rat.cast_le (K:=ℝ)] at e <;> push_cast at e
    --> e : ↑h ≤ 3
    · have d:=c.s.differentiable (by simp)
      --> d : Differentiable ℝ θ
      have m:=monotone_of_deriv_nonneg d (fun z=>(c.d z).1) p.le
      --> m : θ 0 ≤ θ z
      have a:=image_sub_le_mul_sub_of_deriv_le d (fun z=>(c.d z).2) p.le
      --> a : θ z - θ 0 ≤ ↑0.18481 * (z - 0)
      rw [c.l 0 le_rfl] at m a; push_cast at a
      --> m : 0 ≤ θ z;  a : θ z - 0 ≤ 0.18481 * (z - 0)
      have:θ z≤0.6:=by linarith
      exact Real.sin_sq_le_sq.trans (by nlinarith only [m,a,this])
    --> e : 1 - ↑(sl (1.57079 - 0.18481 * h)) ≤ 0.13405 * ↑l
    · linarith [C.2]
  --> ⊢ (1 - Real.sin (θ z) ^ 2) * (13 * (1 / (15 - z) - 1 / (15 + z)) + 317e-4) + Real.sin (θ z) ^ 2 * (3 * 0.13405) ≤ 0.55740
  refine le_trans ?_ (mix C b d)
  --> ⊢ … ≤ (1 - Real.sin (θ z) ^ 2) * (13 * (1 / (15 - ↑h) - 1 / (15 + ↑h)) + 317e-4) + Real.sin (θ z) ^ 2 * (3 * 0.13405)
  have:=sub_nonneg.2 (Real.sin_sq_le_one (θ z))
  --> this : 0 ≤ 1 - Real.sin (θ z) ^ 2
  gcongr; linarith
lemma Cut.su {b k θ f S x} (c:Cut b k θ) (hb:b≤15) (n:pc θ f S x≠0) (i):(S i=true→0<x i 2) ∧ (S i=false→x i 2<15):=by
  have:=prod_ne_zero_iff.1 (left_ne_zero_of_mul n) i (mem_univ i)
  --> this : ch (S i) (θ ((x i).ofLp 2)) ≠ 0
  constructor <;> intro e <;> by_contra! h
  --> e : S i = true;  h : (x i).ofLp 2 ≤ 0  ⊢ False
  · simp [ch,e,c.l _ h] at this
  --> e : S i = false;  h : 15 ≤ (x i).ofLp 2  ⊢ False
  · simp [ch,e,c.r _ (hb.trans h)] at this
lemma Cut.sq {b k θ} (c:Cut b k θ) (z):deriv θ z^2/2≤k^2/2:=by
  obtain ⟨p,q⟩:=c.d z; /-> p : 0 ≤ deriv θ z;  q : deriv θ z ≤ k -/ gcongr
lemma Good.bd {f} (h:Good f):∃M,∀x,f x≠0→∀i,|x i 2|≤M:=by
  obtain ⟨M,b⟩:=h.k.isBounded.exists_norm_le
  --> M : ℝ;  b : ∀ x ∈ tsupport f, ‖x‖ ≤ M
  exact ⟨M,fun x n i=>(PiLp.norm_apply_le (x i) 2).trans ((norm_le_pi_norm x i).trans (b x (subset_tsupport _ n)))⟩
lemma SS {a b:I→ℝ} (h:∀i,a i≤b i):∑i,a i≤∑i,b i:=sum_le_sum fun i _=>h i
lemma SC (c:ℝ):∑_:I,c=13*c:=by simp
lemma Kl (S:Sg) (f x):K (ta∘S) f x+∑i,0.499*n0 (S i)*D f (ee i 2) x^2≤K 1 f x:=by
  unfold K; rw [←sum_add_distrib]; refine SS fun i=>?_
  --> i : I  ⊢ ∑ k, ((ta ∘ S) i * D f (ee i k) x) ^ 2 / 2 + … ≤ ∑ k, (1 i * D f (ee i k) x) ^ 2 / 2
  simp only [Fin.sum_univ_three,Function.comp,ta,Pi.one_apply]
  --> ⊢ ((if S i = true then 1 else 1 / 1000000) * D f (ee i 0) x) ^ 2 / 2 + ((if S i = true then 1 else 1 / 1000000) * D f (ee i 1) x) ^ 2 / 2 + ((if S i = true then 1 else 1 / 1000000) * D f (ee i 2) x) ^ 2 / 2 + … ≤ (1 * D f (ee i 0) x) ^ 2 / 2 + (1 * D f (ee i 1) x) ^ 2 / 2 + (1 * D f (ee i 2) x) ^ 2 / 2
  cases S i <;> bs <;> linarith [sq_nonneg (D f (ee i 0) x),sq_nonneg (D f (ee i 1) x),sq_nonneg (D f (ee i 2) x)]
abbrev P0:=molecule 13 7 nuclei
abbrev P1:=aboveSurface 1 13 7 nuclei
lemma e0 (f):P0.energy f=∫x,en V0 f x:=by simp [Particles.energy,molecule,kinetic,en,K,D,ee,V0]
lemma e1 (f):P1.energy f=∫x,en V1 f x:=by simp [Particles.energy,aboveSurface,Particles.confine,Particles.restrict,Particles.perturb,molecule,kinetic,en,K,D,ee,V0,V1]
lemma upper (f) (s:P0.IsState f):∃g,P1.IsState g ∧ P1.energy g≤P0.energy f+9.47131:=by
  have h:Good f:=⟨s.1,s.2.1⟩
  obtain ⟨M,b⟩:=h.bd
  --> M : ℝ;  b : ∀ (x : X), f x ≠ 0 → ∀ (i : I), |(x i).ofLp 2| ≤ M
  obtain ⟨θ,c⟩:=cut (5.10000:ℚ) (0.30801:ℚ) (by norm_num) (by norm_num)
  --> θ : ℝ → ℝ;  c : Cut (↑5.10000) (↑0.30801) θ
  have far x (n:f x≠0) i:1000000≤A M false (x i) 2:=by
    have:=abs_le.1 (b x n i); rw [Af]; /-> this : -M ≤ (x i).ofLp 2 ∧ (x i).ofLp 2 ≤ M  ⊢ 1000000 ≤ 1000000 * ((x i).ofLp 2 + 2 * M + 2) -/ linarith [this.1,this.2]
  have pos S x (n:pc θ f S x≠0) i:0<AA M S x i 2:=by
    unfold AA; cases e:S i
    --> e : S i = false  ⊢ 0 < (A M false (x i)).ofLp 2
    · linarith [far x (right_ne_zero_of_mul n) i]
    --> e : S i = true  ⊢ 0 < (A M true (x i)).ofLp 2
    · rw [At]; /-> ⊢ 0 < (x i).ofLp 2 -/ exact (c.su (by norm_num) n i).1 e
  have W S:Wall (mv M S (pc θ f S)):=fun x n i=>by simpa only [AB] using pos S _ (right_ne_zero_of_mul n) i
  have g:=glg c.s h M
  --> g : Good (gl M θ f)
  refine ⟨gl M θ f,⟨g.s,g.k,⟨glp s.2.2.1 M θ,fun x n=>?_⟩,(gln c.s h b).trans s.2.2.2⟩,?_⟩
  --> x : Fin 13 → Space;  n : gl M θ f x ≠ 0  ⊢ ∀ (i : Fin 13), x i ∈ {r | 0 < r.ofLp 2}
  · obtain ⟨S,_,n⟩:=exists_ne_zero_of_sum_ne_zero n; /-> S : Sg;  left✝ : S ∈ univ;  n : mv M S (pc θ f S) x ≠ 0 -/ exact W S x n
  --> ⊢ P1.energy (gl M θ f) ≤ P0.energy f + 9.47131
  rw [e0,e1]
  --> ⊢ ∫ (x : X), en V1 (gl M θ f) x ≤ (∫ (x : X), en V0 f x) + 9.47131
  refine (transfer c.s h b V0 V1 (fun _ _=>0) (fun S x=> -2.807+∑i,(n0 (S i)*(13*(1/(15-x i 2)))+n1 (S i)*(13*(1/(15+x i 2))-1/x i 2/4))) 9.47131 (I0 h) (fun S=>I1 (mvg (pcg c.s h S) M S) (W S)) ?_ (.of_forall fun x S n=>?_) ?_).trans (by rw [s.2.2.2,mul_one])
  --> ⊢ ∀ (S : I → Bool), ∃ G, Integrable G volume ∧ 0 ≤ ∫ (x : X), G x ∧ ∀ (x : X), K (ta ∘ S) (pc θ f S) x + G x + 0 * pc θ f S x ^ 2 ≤ K 1 (pc θ f S) x
  · refine fun S=>⟨fun _=>0,by simp,by simp,fun x=>le_trans ?_ (Kl S _ x)⟩
    --> S : I → Bool;  x : X
    --> ⊢ K (ta ∘ S) (pc θ f S) x + (fun x => 0) x + 0 * pc θ f S x ^ 2 ≤ K (ta ∘ S) (pc θ f S) x + ∑ i, 0.499 * n0 (S i) * D (pc θ f S) (ee i 2) x ^ 2
    simp only [zero_mul,add_zero,le_add_iff_nonneg_right]; unfold n0; /-> ⊢ 0 ≤ ∑ i, (0.499 * if S i = true then 0 else 1) * D (pc θ f S) (ee i 2) x ^ 2 -/ positivity
  --> x : X;  S : Sg;  n : pc θ f S x ≠ 0
  --> ⊢ V1 (AA M S x) ≤ V0 x + 0 + (-2.807 + ∑ i, (n0 (S i) * (13 * (1 / (15 - (x i).ofLp 2))) + n1 (S i) * (13 * (1 / (15 + (x i).ofLp 2)) - 1 / (x i).ofLp 2 / 4)))
  · have m:=right_ne_zero_of_mul n
    --> m : f x ≠ 0
    have p:∑i,∑j,u (AA M S x i) (AA M S x j)≤_:=SS fun i=>SS fun j=>pairU (b x m i) (b x m j) (S i) (S j)
    --> p : ∑ i, ∑ j, u (AA M S x i) (AA M S x j) ≤ ∑ i, ∑ i_1, (u (x i) (x i_1) + 1 / 1000000)
    have q i:nu (u (x i))-nu (u (AA M S x i))+nu (w (AA M S x i))-(∑j,w (AA M S x i) (AA M S x j))/2≤13/1000000+(n0 (S i)*(13*(1/(15-x i 2)))+n1 (S i)*(13*(1/(15+x i 2))-1/x i 2/4)):=by
      grw [←single_le_sum (fun j _=>w0 (AA M S x i) (AA M S x j)) (mem_univ i)]
      --> ⊢ … - w (AA M S x i) (AA M S x i) / 2 ≤ …
      have z:=c.su (by norm_num) n i
      --> z : (S i = true → 0 < (x i).ofLp 2) ∧ (S i = false → (x i).ofLp 2 < 15)
      unfold AA; cases e:S i <;> bs
      --> e : S i = false
      --> ⊢ nu (u (x i)) - nu (u (A M false (x i))) + nu (w (A M false (x i))) - w (A M false (x i)) (A M false (x i)) / 2 ≤ 13 / 1000000 + (1 * (13 * (1 / (15 - (x i).ofLp 2))) + 0 * …)
      · have:=nul (u (x i)) _ fun y h=>one_div_le_one_div_of_le (sub_pos.2 (z.2 e)) (ul _ y h)
        --> this : nu (u (x i)) ≤ 13 * (1 / (15 - (x i).ofLp 2))
        have:=nul (w (A M false (x i))) _ fun y h=>wl _ y 1000000 (by norm_num) (by linarith [far x m i])
        --> this : nu (w (A M false (x i))) ≤ 13 * (1 / 1000000)
        linarith [(nu0 (A M false (x i))).1,w0 (A M false (x i)) (A M false (x i))]
      --> e : S i = true
      --> ⊢ nu (u (x i)) - nu (u (x i)) + nu (w (x i)) - w (x i) (x i) / 2 ≤ 13 / 1000000 + (0 * (13 * (1 / (15 - (x i).ofLp 2))) + 1 * …)
      · have z:=z.1 e
        --> z : 0 < (x i).ofLp 2
        have:=nul (w (x i)) _ fun y h=>wl _ y (15+x i 2) (by linarith) (by linarith)
        --> this : nu (w (x i)) ≤ 13 * (1 / (15 + (x i).ofLp 2))
        linarith [ww _ z]
    have q:=SS q
    --> q : ∑ i, (… - …) ≤ ∑ i, (13 / 1000000 + …)
    simp only [V1e,V0e,sum_add_distrib,sum_sub_distrib,SC,←sum_div] at p q ⊢
    --> p : ∑ i, ∑ j, u (AA M S x i) (AA M S x j) ≤ ∑ x_1, ∑ x_2, u (x x_1) (x x_2) + 13 * (13 * 1) / 1000000
    --> q : ∑ x_1, nu (u (x x_1)) - ∑ x_1, nu (u (AA M S x x_1)) + ∑ x_1, nu (w (AA M S x x_1)) - (∑ i, ∑ j, w (AA M S x i) (AA M S x j)) / 2 ≤ 13 * 13 / 1000000 + (∑ x_1, n0 (S x_1) * (13 * (1 / (15 - (x x_1).ofLp 2))) + ∑ x_1, n1 (S x_1) * (13 * (1 / (15 + (x x_1).ofLp 2)) - 1 / (x x_1).ofLp 2 / 4))
    --> ⊢ nuclearRepulsion nuclei - ∑ i, nu (u (AA M S x i)) + 1 / 2 * ∑ i, ∑ j, u (AA M S x i) (AA M S x j) - CC + ∑ i, nu (w (AA M S x i)) - 1 / 2 * ∑ i, ∑ j, w (AA M S x i) (AA M S x j) ≤ nuclearRepulsion nuclei - ∑ i, nu (u (x i)) + 1 / 2 * ∑ i, ∑ j, u (x i) (x j) + 0 + (-2.807 + (∑ x_1, n0 (S x_1) * (13 * (1 / (15 - (x x_1).ofLp 2))) + ∑ x_1, n1 (S x_1) * (13 * (1 / (15 + (x x_1).ofLp 2)) - 1 / (x x_1).ofLp 2 / 4)))
    linarith [CCb.1]
  --> ⊢ ∀ (x : X), f x ≠ 0 → (Ex (fun i => θ ((x i).ofLp 2)) fun S => -2.807 + ∑ i, (n0 (S i) * (13 * (1 / (15 - (x i).ofLp 2))) + n1 (S i) * (13 * (1 / (15 + (x i).ofLp 2)) - 1 / (x i).ofLp 2 / 4))) + ∑ i, deriv θ ((x i).ofLp 2) ^ 2 / 2 ≤ 9.47131
  · intro x _
    --> x : X;  a✝ : f x ≠ 0
    simp only [Exa,Exc,Exs,Exm,E0,E1]
    --> ⊢ -2.807 + ∑ x_1, ((1 - Real.sin (θ ((x x_1).ofLp 2)) ^ 2) * (13 * (1 / (15 - (x x_1).ofLp 2))) + Real.sin (θ ((x x_1).ofLp 2)) ^ 2 * (13 * (1 / (15 + (x x_1).ofLp 2)) - 1 / (x x_1).ofLp 2 / 4)) + ∑ x_1, deriv θ ((x x_1).ofLp 2) ^ 2 / 2 ≤ 9.47131
    have p:=SS fun i=>numU c (x i 2)
    --> p : ∑ i, ((1 - Real.sin (θ ((x i).ofLp 2)) ^ 2) * (13 * (1 / (15 - (x i).ofLp 2))) + Real.sin (θ ((x i).ofLp 2)) ^ 2 * (13 * (1 / (15 + (x i).ofLp 2)) - 1 / (x i).ofLp 2 / 4)) ≤ ∑ i, 0.89705
    have q:=SS fun i=>c.sq (x i 2)
    --> q : ∑ i, deriv θ ((x i).ofLp 2) ^ 2 / 2 ≤ ∑ i, ↑0.30801 ^ 2 / 2
    rw [SC] at p q; push_cast at q; /-> p : … ≤ 13 * 0.89705;  q : ∑ x_1, deriv θ ((x x_1).ofLp 2) ^ 2 / 2 ≤ 13 * (0.30801 ^ 2 / 2) -/ linarith
lemma lower (f) (s:P1.IsState f):∃g,P0.IsState g ∧ P0.energy g≤P1.energy f+10.71227:=by
  have h:Good f:=⟨s.1,s.2.1⟩
  have W:Wall f:=s.2.2.1.2
  obtain ⟨M,b⟩:=h.bd
  --> M : ℝ;  b : ∀ (x : X), f x ≠ 0 → ∀ (i : I), |(x i).ofLp 2| ≤ M
  obtain ⟨θ,c⟩:=cut (8.50000:ℚ) (0.18481:ℚ) (by norm_num) (by norm_num)
  --> θ : ℝ → ℝ;  c : Cut (↑8.50000) (↑0.18481) θ
  have g:=glg c.s h M
  --> g : Good (gl M θ f)
  refine ⟨gl M θ f,⟨g.s,g.k,glp s.2.2.1.1 M θ,(gln c.s h b).trans s.2.2.2⟩,?_⟩
  --> ⊢ P0.energy (gl M θ f) ≤ P1.energy f + 10.71227
  rw [e0,e1]
  --> ⊢ ∫ (x : X), en V0 (gl M θ f) x ≤ (∫ (x : X), en V1 f x) + 10.71227
  refine (transfer c.s h b V1 V0 (fun S x=>∑i,0.499*n0 (S i)*(0.504*(1/x i 2)-0.063504)) (fun S x=>2.8084+∑i,n0 (S i)*(13*(1/(15-x i 2)-1/(15+x i 2))+0.0317)+(∑i,∑j,n1 (S i)*n1 (S j)*(1/x i 2))*(1/4)) 10.71227 (I1 h W) (fun S=>I0 (mvg (pcg c.s h S) M S)) ?_ ?_ ?_).trans (by rw [s.2.2.2,mul_one])
  --> ⊢ ∀ (S : I → Bool), ∃ G, Integrable G volume ∧ 0 ≤ ∫ (x : X), G x ∧ ∀ (x : X), K (ta ∘ S) (pc θ f S) x + G x + (∑ i, 0.499 * n0 (S i) * (0.504 * (1 / (x i).ofLp 2) - 63504e-6)) * pc θ f S x ^ 2 ≤ K 1 (pc θ f S) x
  · intro S
    --> S : I → Bool
    have g:=pcg c.s h S
    --> g : Good (pc θ f S)
    have v:Wall (pc θ f S):=fun x n=>W x (right_ne_zero_of_mul n)
    generalize pc θ f S=F at g v ⊢
    --> F : X → ℝ;  g : Good F;  v : Wall F
    --> ⊢ ∃ G, Integrable G volume ∧ 0 ≤ ∫ (x : X), G x ∧ ∀ (x : X), K (ta ∘ S) F x + G x + … * F x ^ 2 ≤ K 1 F x
    have a i:=(g.der (ee i 2)).sq.i
    --> a : ∀ (i : I), Integrable (fun x => D F (ee i 2) x ^ 2) volume
    have b:=g.sq.i.const_mul 0.063504
    --> b : Integrable (fun x => 63504e-6 * F x ^ 2) volume
    have d i:=(wallZ g v i).const_mul 0.504
    --> d : ∀ (i : I), Integrable (fun x => 0.504 * (1 / (x i).ofLp 2 * F x ^ 2)) volume
    have e i:=(((a i).add b).sub (d i)).const_mul (0.499*n0 (S i))
    --> e : ∀ (i : I), Integrable (fun x => 0.499 * n0 (S i) * (((fun x => D F (ee i 2) x ^ 2) + fun x => 63504e-6 * F x ^ 2) - fun x => 0.504 * (1 / (x i).ofLp 2 * F x ^ 2)) x) volume
    refine ⟨_,integrable_finset_sum univ fun i _=>e i,?_,fun x=>le_trans ?_ (Kl S F x)⟩
    --> ⊢ 0 ≤ ∫ (x : X), ∑ i, 0.499 * n0 (S i) * (((fun x => D F (ee i 2) x ^ 2) + fun x => 63504e-6 * F x ^ 2) - fun x => 0.504 * (1 / (x i).ofLp 2 * F x ^ 2)) x
    · rw [integral_finset_sum _ fun i _=>e i]
      --> ⊢ 0 ≤ ∑ i, ∫ (a : X), 0.499 * n0 (S i) * … a
      refine sum_nonneg fun i _=>?_
      --> i : I;  x✝ : i ∈ univ
      --> ⊢ 0 ≤ ∫ (a : X), 0.499 * n0 (S i) * (((fun x => D F (ee i 2) x ^ 2) + fun x => 63504e-6 * F x ^ 2) - fun x => 0.504 * (1 / (x i).ofLp 2 * F x ^ 2)) a
      rw [integral_const_mul,integral_sub' ((a i).add b) (d i),integral_add' (a i) b,integral_const_mul,integral_const_mul]
      --> ⊢ 0 ≤ 0.499 * n0 (S i) * (((∫ (a : X), D F (ee i 2) a ^ 2) + 63504e-6 * ∫ (a : X), F a ^ 2) - 0.504 * ∫ (a : X), 1 / (a i).ofLp 2 * F a ^ 2)
      exact mul_nonneg (by unfold n0; positivity) (sub_nonneg.2 (hardy g v i))
    --> x : X
    --> ⊢ K (ta ∘ S) F x + ∑ i, 0.499 * n0 (S i) * (((fun x => D F (ee i 2) x ^ 2) + fun x => 63504e-6 * F x ^ 2) - fun x => 0.504 * (1 / (x i).ofLp 2 * F x ^ 2)) x + … ≤ K (ta ∘ S) F x + ∑ i, 0.499 * n0 (S i) * D F (ee i 2) x ^ 2
    · rw [add_assoc,sum_mul,←sum_add_distrib,add_le_add_iff_left]
      --> ⊢ ∑ x_1, (0.499 * n0 (S x_1) * (((fun x => D F (ee x_1 2) x ^ 2) + fun x => 63504e-6 * F x ^ 2) - fun x => 0.504 * (1 / (x x_1).ofLp 2 * F x ^ 2)) x + 0.499 * n0 (S x_1) * (0.504 * (1 / (x x_1).ofLp 2) - 63504e-6) * F x ^ 2) ≤ …
      exact SS fun i=>by simp only [Pi.add_apply,Pi.sub_apply]; /-> i : I  ⊢ 0.499 * n0 (S i) * (D F (ee i 2) x ^ 2 + 63504e-6 * F x ^ 2 - 0.504 * (1 / (x i).ofLp 2 * F x ^ 2)) + 0.499 * n0 (S i) * (0.504 * (1 / (x i).ofLp 2) - 63504e-6) * F x ^ 2 ≤ … -/ linarith
  --> ⊢ ∀ᵐ (x : X), ∀ (S : Sg), pc θ f S x ≠ 0 → V0 (AA M S x) ≤ V1 x + ∑ i, 0.499 * n0 (S i) * (0.504 * (1 / (x i).ofLp 2) - 63504e-6) + (2.8084 + ∑ i, n0 (S i) * (13 * (1 / (15 - (x i).ofLp 2) - 1 / (15 + (x i).ofLp 2)) + 317e-4) + (∑ i, ∑ j, n1 (S i) * n1 (S j) * (1 / (x i).ofLp 2)) * (1 / 4))
  · filter_upwards [distinct] with x d S n
    --> x : X;  d : ∀ (i j : I), i ≠ j → x i ≠ x j;  S : Sg;  n : pc θ f S x ≠ 0
    have m:=right_ne_zero_of_mul n
    --> m : f x ≠ 0
    have z:=W x m
    --> z : ∀ (i : I), 0 < (x i).ofLp 2
    have p i j:u (AA M S x i) (AA M S x j)+w (x i) (x j)≤u (x i) (x j)+1/1000000+n0 (S i)*(1/x i 2)/1000000+n1 (S i)*n1 (S j)*(1/x i 2)/4+n1 (S j)*n1 (S i)*(1/x j 2)/4+(if i=j then n0 (S i)*(1/x i 2)/2 else 0):=by
      split_ifs with e
      --> e : i = j  ⊢ … ≤ … + n0 (S i) * (1 / (x i).ofLp 2) / 2
      · subst e; rw [uu,uu,ww _ (z i)]; /-> ⊢ 0 + 1 / (x i).ofLp 2 / 2 ≤ 0 + 1 / 1000000 + … + n1 (S i) * n1 (S i) * (1 / (x i).ofLp 2) / 4 + n1 (S i) * n1 (S i) * (1 / (x i).ofLp 2) / 4 + n0 (S i) * (1 / (x i).ofLp 2) / 2 -/ cases S i <;> bs <;> linarith [one_div_pos.2 (z i)]
      --> e : ¬i = j
      --> ⊢ u (AA M S x i) (AA M S x j) + w (x i) (x j) ≤ u (x i) (x j) + 1 / 1000000 + n0 (S i) * (1 / (x i).ofLp 2) / 1000000 + n1 (S i) * n1 (S j) * (1 / (x i).ofLp 2) / 4 + n1 (S j) * n1 (S i) * (1 / (x j).ofLp 2) / 4 + 0
      · rw [add_zero]; /-> ⊢ u (AA M S x i) (AA M S x j) + w (x i) (x j) ≤ u (x i) (x j) + 1 / 1000000 + n0 (S i) * (1 / (x i).ofLp 2) / 1000000 + n1 (S i) * n1 (S j) * (1 / (x i).ofLp 2) / 4 + n1 (S j) * n1 (S i) * (1 / (x j).ofLp 2) / 4 -/ exact pairL (b x m i) (b x m j) (z i) (z j) (d i j e) _ _
    have q i:nu (u (x i))-nu (u (AA M S x i))-nu (w (x i))+0.251*(n0 (S i)*(1/x i 2))≤0.499*n0 (S i)*(0.504*(1/x i 2)-0.063504)+n0 (S i)*(13*(1/(15-x i 2)-1/(15+x i 2))+0.0317):=by
      unfold AA; cases e:S i <;> bs
      --> e : S i = false
      --> ⊢ nu (u (x i)) - nu (u (A M false (x i))) - nu (w (x i)) + 0.251 * (1 * (1 / (x i).ofLp 2)) ≤ 0.499 * 1 * … + 1 * …
      · linarith [scr _ (z i) ((c.su (by norm_num) n i).2 e),one_div_pos.2 (z i),(nu0 (A M false (x i))).1]
      --> e : S i = true
      --> ⊢ nu (u (x i)) - nu (u (x i)) - nu (w (x i)) + 0.251 * (0 * (1 / (x i).ofLp 2)) ≤ 0.499 * 0 * … + 0 * …
      · linarith [(nu0 (x i)).2]
    have p:=SS fun i=>SS (p i)
    --> p : ∑ i, ∑ i_1, (u (AA M S x i) (AA M S x i_1) + w (x i) (x i_1)) ≤ ∑ i, ∑ i_1, (u (x i) (x i_1) + 1 / 1000000 + … + n1 (S i) * n1 (S i_1) * (1 / (x i).ofLp 2) / 4 + n1 (S i_1) * n1 (S i) * (1 / (x i_1).ofLp 2) / 4 + if i = i_1 then n0 (S i) * (1 / (x i).ofLp 2) / 2 else 0)
    have q:=SS q
    --> q : ∑ i, (… + …) ≤ ∑ i, (… + …)
    have r:∑i,∑j,n1 (S j)*n1 (S i)*(1/x j 2)=∑i,∑j,n1 (S i)*n1 (S j)*(1/x i 2):=sum_comm
    simp only [sum_add_distrib,sum_sub_distrib,sum_ite_eq,mem_univ,if_true,SC] at p q
    --> p : ∑ x_1, ∑ x_2, u (AA M S x x_1) (AA M S x x_2) + ∑ x_1, ∑ x_2, w (x x_1) (x x_2) ≤ ∑ x_1, ∑ x_2, u (x x_1) (x x_2) + 13 * (13 * (1 / 1000000)) + ∑ x_1, 13 * (n0 (S x_1) * (1 / (x x_1).ofLp 2) / 1000000) + ∑ x_1, ∑ x_2, n1 (S x_1) * n1 (S x_2) * (1 / (x x_1).ofLp 2) / 4 + ∑ x_1, ∑ x_2, n1 (S x_2) * n1 (S x_1) * (1 / (x x_2).ofLp 2) / 4 + ∑ x_1, n0 (S x_1) * (1 / (x x_1).ofLp 2) / 2
    --> q : ∑ x_1, nu (u (x x_1)) - ∑ x_1, nu (u (AA M S x x_1)) - ∑ x_1, nu (w (x x_1)) + ∑ x_1, 0.251 * (n0 (S x_1) * (1 / (x x_1).ofLp 2)) ≤ ∑ x_1, 0.499 * n0 (S x_1) * (0.504 * (1 / (x x_1).ofLp 2) - 63504e-6) + ∑ x_1, n0 (S x_1) * (13 * (1 / (15 - (x x_1).ofLp 2) - 1 / (15 + (x x_1).ofLp 2)) + 317e-4)
    simp only [←mul_sum,←sum_div] at p q
    --> p : … ≤ … + 13 * ((∑ i, n0 (S i) * (1 / (x i).ofLp 2)) / 1000000) + (∑ i, ∑ i_1, n1 (S i) * n1 (S i_1) * (1 / (x i).ofLp 2)) / 4 + (∑ i, ∑ i_1, n1 (S i_1) * n1 (S i) * (1 / (x i_1).ofLp 2)) / 4 + (∑ i, n0 (S i) * (1 / (x i).ofLp 2)) / 2
    --> q : … + 0.251 * ∑ i, n0 (S i) * (1 / (x i).ofLp 2) ≤ …
    simp only [V1e,V0e]
    --> ⊢ nuclearRepulsion nuclei - ∑ i, nu (u (AA M S x i)) + 1 / 2 * ∑ i, ∑ j, u (AA M S x i) (AA M S x j) ≤ nuclearRepulsion nuclei - ∑ i, nu (u (x i)) + 1 / 2 * ∑ i, ∑ j, u (x i) (x j) - CC + ∑ i, nu (w (x i)) - 1 / 2 * ∑ i, ∑ j, w (x i) (x j) + … + …
    have t:0≤∑i,n0 (S i)*(1/x i 2):=sum_nonneg fun i _=>by have:=z i; unfold n0; /-> i : I;  x✝ : i ∈ univ;  this : 0 < (x i).ofLp 2  ⊢ 0 ≤ (if S i = true then 0 else 1) * (1 / (x i).ofLp 2) -/ positivity
    linarith [CCb.2]
  --> ⊢ ∀ (x : X), f x ≠ 0 → (Ex (fun i => θ ((x i).ofLp 2)) fun S => 2.8084 + ∑ i, n0 (S i) * (13 * (1 / (15 - (x i).ofLp 2) - 1 / (15 + (x i).ofLp 2)) + 317e-4) + (∑ i, ∑ j, n1 (S i) * n1 (S j) * (1 / (x i).ofLp 2)) * (1 / 4)) + ∑ i, deriv θ ((x i).ofLp 2) ^ 2 / 2 ≤ 10.71227
  · intro x n
    --> x : X;  n : f x ≠ 0
    have z:=W x n
    --> z : ∀ (i : I), 0 < (x i).ofLp 2
    simp only [Exa,Exc,Exs,Exm,E0,E2]
    --> ⊢ 2.8084 + ∑ x_1, (1 - Real.sin (θ ((x x_1).ofLp 2)) ^ 2) * (13 * (1 / (15 - (x x_1).ofLp 2) - 1 / (15 + (x x_1).ofLp 2)) + 317e-4) + (∑ x_1, ∑ x_2, Real.sin (θ ((x x_1).ofLp 2)) ^ 2 * (Real.sin (θ ((x x_2).ofLp 2)) ^ 2 + if x_1 = x_2 then 1 - Real.sin (θ ((x x_2).ofLp 2)) ^ 2 else 0) * (1 / (x x_1).ofLp 2)) * (1 / 4) + ∑ x_1, deriv θ ((x x_1).ofLp 2) ^ 2 / 2 ≤ 10.71227
    have p:=SS fun i=>(numL c _ (z i)).2
    --> p : ∑ i, ((1 - Real.sin (θ ((x i).ofLp 2)) ^ 2) * (13 * (1 / (15 - (x i).ofLp 2) - 1 / (15 + (x i).ofLp 2)) + 317e-4) + Real.sin (θ ((x i).ofLp 2)) ^ 2 * (3 * 0.13405)) ≤ ∑ i, 0.55740
    have q:=SS fun i=>c.sq (x i 2)
    --> q : ∑ i, deriv θ ((x i).ofLp 2) ^ 2 / 2 ≤ ∑ i, ↑0.18481 ^ 2 / 2
    have r (i j:I):Real.sin (θ (x i 2))^2*(Real.sin (θ (x j 2))^2+if i=j then 1-Real.sin (θ (x j 2))^2 else 0)*(1/x i 2)≤0.13405*(Real.sin (θ (x j 2))^2+if i=j then 1-Real.sin (θ (x j 2))^2 else 0):=by
      rw [mul_right_comm,mul_one_div,←Real.cos_sq']
      --> ⊢ Real.sin (θ ((x i).ofLp 2)) ^ 2 / (x i).ofLp 2 * (Real.sin (θ ((x j).ofLp 2)) ^ 2 + if i = j then Real.cos (θ ((x j).ofLp 2)) ^ 2 else 0) ≤ 0.13405 * (Real.sin (θ ((x j).ofLp 2)) ^ 2 + if i = j then Real.cos (θ ((x j).ofLp 2)) ^ 2 else 0)
      exact mul_le_mul_of_nonneg_right ((div_le_iff₀ (z i)).2 (numL c _ (z i)).1) (by positivity)
    have r:=SS fun i=>SS (r i)
    --> r : ∑ i, ∑ i_1, Real.sin (θ ((x i).ofLp 2)) ^ 2 * (Real.sin (θ ((x i_1).ofLp 2)) ^ 2 + if i = i_1 then 1 - Real.sin (θ ((x i_1).ofLp 2)) ^ 2 else 0) * (1 / (x i).ofLp 2) ≤ ∑ i, ∑ i_1, 0.13405 * (Real.sin (θ ((x i_1).ofLp 2)) ^ 2 + if i = i_1 then 1 - Real.sin (θ ((x i_1).ofLp 2)) ^ 2 else 0)
    simp only [←mul_sum,sum_add_distrib,sum_ite_eq,mem_univ,if_true,sum_sub_distrib,SC] at r
    --> r : ∑ x_1, ∑ x_2, Real.sin (θ ((x x_1).ofLp 2)) ^ 2 * (Real.sin (θ ((x x_2).ofLp 2)) ^ 2 + if x_1 = x_2 then 1 - Real.sin (θ ((x x_2).ofLp 2)) ^ 2 else 0) * (1 / (x x_1).ofLp 2) ≤ 0.13405 * (13 * ∑ x_1, Real.sin (θ ((x x_1).ofLp 2)) ^ 2 + (13 * 1 - ∑ x_1, Real.sin (θ ((x x_1).ofLp 2)) ^ 2))
    rw [SC] at p q; rw [sum_add_distrib,←sum_mul] at p; push_cast at q; /-> p : ∑ x_1, (1 - Real.sin (θ ((x x_1).ofLp 2)) ^ 2) * (13 * (1 / (15 - (x x_1).ofLp 2) - 1 / (15 + (x x_1).ofLp 2)) + 317e-4) + (∑ i, Real.sin (θ ((x i).ofLp 2)) ^ 2) * (3 * 0.13405) ≤ 13 * 0.55740;  q : ∑ x_1, deriv θ ((x x_1).ofLp 2) ^ 2 / 2 ≤ 13 * (0.18481 ^ 2 / 2) -/ linarith
lemma cmpE (P Q:Particles 13) (a b:ℝ) (h:0≤a) (p:∀f,P.IsState f→∃g,Q.IsState g ∧ Q.energy g≤P.energy f+a) (q:∀f,Q.IsState f→∃g,P.IsState g ∧ P.energy g≤Q.energy f+b):Q.groundEnergy≤P.groundEnergy+a:=by
  unfold Particles.groundEnergy
  --> ⊢ sInf (Q.energy '' {ψ | Q.IsState ψ}) ≤ sInf (P.energy '' {ψ | P.IsState ψ}) + a
  set s:=P.energy '' {f|P.IsState f}
  --> ⊢ sInf (Q.energy '' {ψ | Q.IsState ψ}) ≤ sInf s + a
  set t:=Q.energy '' {f|Q.IsState f}
  --> ⊢ sInf t ≤ sInf s + a
  have p:∀x∈s,∃y∈t,y≤x+a:=by simpa [s,t] using p
  have q:∀x∈t,∃y∈s,y≤x+b:=by simpa [s,t] using q
  have B (s t:Set ℝ) (a:ℝ) (p:∀x∈s,∃y∈t,y≤x+a):BddBelow t→BddBelow s:=fun ⟨m,h⟩=>⟨m-a,fun x i=>by obtain ⟨y,j,l⟩:=p x i; /-> h✝ : 0 ≤ a✝;  p✝¹ : ∀ (f : (Fin 13 → Space) → ℝ), P.IsState f → ∃ g, Q.IsState g ∧ Q.energy g ≤ P.energy f + a✝;  p✝ : ∀ x ∈ s✝, ∃ y ∈ t✝, y ≤ x + a✝;  q : ∀ x ∈ t✝, ∃ y ∈ s✝, y ≤ x + b;  x✝ : BddBelow t;  m : ℝ;  h : m ∈ lowerBounds t;  x : ℝ;  i : x ∈ s;  y : ℝ;  j : y ∈ t;  l : y ≤ x + a  ⊢ m - a ≤ x -/ linarith [h j]⟩
  by_cases d:BddBelow t
  --> d : BddBelow t
  · rcases s.eq_empty_or_nonempty with e|e
    --> e : s = ∅
    · have:t=∅:=Set.eq_empty_of_forall_notMem fun x i=>by simpa [e] using q x i
      simp [e,this,h]
    --> e : s.Nonempty
    · rw [←sub_le_iff_le_add]
      --> ⊢ sInf t - a ≤ sInf s
      exact le_csInf e fun x i=>by obtain ⟨y,j,l⟩:=p x i; /-> x : ℝ;  i : x ∈ s;  y : ℝ;  j : y ∈ t;  l : y ≤ x + a  ⊢ sInf t - a ≤ x -/ linarith [csInf_le d j]
  --> d : ¬BddBelow t
  · rw [Real.sInf_of_not_bddBelow d,Real.sInf_of_not_bddBelow (mt (B t s b q) d)]; /-> ⊢ 0 ≤ 0 + a -/ linarith
end
theorem main : Facts → Claim (-10.71227) ∧ ¬Claim (9.471311) := by
  intro _
  --> a✝ : Facts
  have a:=cmpE _ _ _ _ (by norm_num) upper lower
  --> a : P1.groundEnergy ≤ P0.groundEnergy + 9.47131
  have b:=cmpE _ _ _ _ (by norm_num) lower upper
  --> b : P0.groundEnergy ≤ P1.groundEnergy + 10.71227
  unfold Claim quantity
  --> ⊢ -10.71227 ≤ (aboveSurface 1 13 7 nuclei).groundEnergy - (molecule 13 7 nuclei).groundEnergy ∧ ¬9.471311 ≤ (aboveSurface 1 13 7 nuclei).groundEnergy - (molecule 13 7 nuclei).groundEnergy
  constructor <;> linarith
```
